# Li₃BN⁺ with bosons: bounds proved in Lean

## Problem

I want rigorous lower and upper bounds on the lowest energy, in hartree, that the following system would have if its 20 electrons were spinless bosons of the same mass and charge: the cluster Li₃BN⁺. The lowest energy is the infimum of the spectrum, whether or not the particles stay together. The nuclei are fixed. The Hamiltonian is the nonrelativistic Coulomb one for point charges, with no other interaction. Energies include the repulsion of the fixed nuclei. The Lean file below gives their positions in bohr, and the masses in electron masses.

## Result

The exact value is between -195.7703 and -154.5823. The bounds differ by 21% of the size of the lower one.

## The claim in Lean 4

```lean
import Mathlib

open MeasureTheory

abbrev Space := EuclideanSpace ℝ (Fin 3)

/-- `N` quantum particles: their masses, their potential energy, and a condition on their wave function. -/
structure Particles (N : ℕ) where
  mass : Fin N → ℝ
  potential : (Fin N → Space) → ℝ
  Allowed : ((Fin N → Space) → ℝ) → Prop

def Particles.IsState {N : ℕ} (S : Particles N) (ψ : (Fin N → Space) → ℝ) : Prop :=
  ContDiff ℝ (⊤ : ℕ∞) ψ ∧ HasCompactSupport ψ ∧ S.Allowed ψ ∧ ∫ x, ψ x ^ 2 = 1

noncomputable def kinetic {N : ℕ} (mass : Fin N → ℝ) (ψ : (Fin N → Space) → ℝ)
    (x : Fin N → Space) : ℝ :=
  ∑ i, ∑ k, fderiv ℝ ψ x (Pi.single i (EuclideanSpace.single k 1)) ^ 2 / (2 * mass i)

noncomputable def Particles.energy {N : ℕ} (S : Particles N) (ψ : (Fin N → Space) → ℝ) : ℝ :=
  ∫ x, (kinetic S.mass ψ x + S.potential x * ψ x ^ 2)

noncomputable def Particles.groundEnergy {N : ℕ} (S : Particles N) : ℝ :=
  sInf (S.energy '' {ψ | S.IsState ψ})

/-- The Pauli principle for electrons, of which the first `up` have spin up and the rest spin down. -/
def Pauli {N : ℕ} (up : ℕ) (ψ : (Fin N → Space) → ℝ) : Prop :=
  ∀ i j : Fin N, i ≠ j → (i.val < up ↔ j.val < up) → ∀ x, ψ (x ∘ Equiv.swap i j) = -ψ x

/-- The Coulomb energy of electrons at `x`, among nuclei given as (charge, position). -/
noncomputable def coulomb {N : ℕ} (nuclei : List (ℝ × Space)) (x : Fin N → Space) : ℝ :=
  ∑ i, ((∑ j ∈ Finset.Iio i, 1 / ‖x i - x j‖) - (nuclei.map fun n => n.1 / ‖x i - n.2‖).sum)

/-- The Coulomb repulsion of the nuclei, with each pair counted once. -/
noncomputable def nuclearRepulsion : List (ℝ × Space) → ℝ
  | [] => 0
  | n :: rest => (rest.map fun m => n.1 * m.1 / ‖n.2 - m.2‖).sum + nuclearRepulsion rest

/-- `N` electrons, `up` of them with spin up, among fixed nuclei. -/
noncomputable def molecule (N up : ℕ) (nuclei : List (ℝ × Space)) : Particles N where
  mass _ := 1
  potential x := coulomb nuclei x + nuclearRepulsion nuclei
  Allowed := Pauli up

/-- The same particles, with a further condition on their wave function. -/
def Particles.restrict {N : ℕ} (S : Particles N) (P : ((Fin N → Space) → ℝ) → Prop) : Particles N :=
  { S with Allowed := fun ψ => S.Allowed ψ ∧ P ψ }

/-- The same particles, with `V` added to their potential energy. -/
def Particles.perturb {N : ℕ} (S : Particles N) (V : (Fin N → Space) → ℝ) : Particles N :=
  { S with potential := fun x => S.potential x + V x }

/-- The energy levels, by the min-max principle. They are counted from 0, with multiplicity. -/
noncomputable def Particles.level {N : ℕ} (S : Particles N) (k : ℕ) : ℝ :=
  sInf {E | ∃ ψ : Fin (k + 1) → (Fin N → Space) → ℝ, ∀ c : Fin (k + 1) → ℝ, ∑ a, c a ^ 2 = 1 →
    S.IsState (∑ a, c a • ψ a) ∧ S.energy (∑ a, c a • ψ a) ≤ E}

noncomputable def mean {N : ℕ} (f ψ : (Fin N → Space) → ℝ) : ℝ :=
  ∫ x, f x * ψ x ^ 2

/-- The value of `A` in the ground state, or its least value if there are several: the lower limit of
`A ψ` as the energy of `ψ` tends to the lowest. -/
noncomputable def Particles.groundValue {N : ℕ} (S : Particles N) (A : ((Fin N → Space) → ℝ) → ℝ) : ℝ :=
  sSup {a | ∃ ε > 0, ∀ ψ, S.IsState ψ → S.energy ψ ≤ S.groundEnergy + ε → a ≤ A ψ}

/-- Moving point charges, among any fixed nuclei. Particles with the same label are identical and have
the same spin projection. They are bosons if that label is in `bosons`, and otherwise fermions. -/
noncomputable def moving (N : ℕ) (mass charge : Fin N → ℝ) (label : Fin N → ℕ) (bosons : List ℕ)
    (fixed : List (ℝ × Space)) : Particles N where
  mass := mass
  potential x := (∑ i, ((∑ j ∈ Finset.Iio i, charge i * charge j / ‖x i - x j‖) +
    (fixed.map fun n => charge i * n.1 / ‖x i - n.2‖).sum)) + nuclearRepulsion fixed
  Allowed ψ := ∀ i j, i ≠ j → label i = label j →
    ∀ x, ψ (x ∘ Equiv.swap i j) = if label i ∈ bosons then ψ x else -ψ x

noncomputable def nuclei : List (ℝ × Space) :=
  [(7, !₂[-1.125, 0.001, 0]), (5, !₂[1.317, -0.019, 0]), (3, !₂[-2.577, -3.118, 0]),
   (3, !₂[-2.379, 3.213, 0]), (3, !₂[5.388, -0.065, 0])]

noncomputable def particles : Particles 20 :=
  moving 20
    (mass := ![1, 1, 1, 1, 1, 1, 1, 1, 1, 1, 1, 1, 1, 1, 1, 1, 1, 1, 1, 1])
    (charge := ![-1, -1, -1, -1, -1, -1, -1, -1, -1, -1, -1, -1, -1, -1, -1, -1, -1, -1, -1, -1])
    (label := ![0, 0, 0, 0, 0, 0, 0, 0, 0, 0, 0, 0, 0, 0, 0, 0, 0, 0, 0, 0])
    (bosons := [0]) (fixed := nuclei)

noncomputable def quantity : ℝ :=
  particles.groundEnergy

def Claim (bound : ℝ) : Prop :=
  bound ≤ quantity
```

## Numerical facts

These assertions were checked in ball arithmetic. The proof assumes them, as the proposition `Facts` about exact real numbers, with their definitions in the namespace `Numerics`. A body of `...` stands for an array in the certificate.

```python
def tt(l:Nat)->Real: ...
def cc(l:Nat)->Real: ...
def bb(l:Nat,A:Nat,m:Nat)->Real: ...
def ww(l:Nat,A:Nat,m:Nat)->Real: ...
def l0()->Nat: ...
def RR(A:Nat)->Real: ...
def rr(k:Nat)->Real: ...
def aa(A:Nat,k:Nat)->Real: ...
def LL(A:Nat,k:Nat)->Real: ...
def WW(A:Nat,B:Nat,k:Nat)->Real: ...
def EE()->Real: ...
def ce(i:Nat)->Nat: ...
def ex(i:Nat,m:Nat)->Real: ...
def co(i:Nat,m:Nat)->Real: ...
def ZZ(A:Nat)->Real:
    return 7 if A==0 else 5 if A==1 else 3
def px(A:Nat)->Real:
    return -1.125 if A==0 else 1.317 if A==1 else -2.577 if A==2 else -2.379 if A==3 else 5.388
def py(A:Nat)->Real:
    return 0.001 if A==0 else -0.019 if A==1 else -3.118 if A==2 else 3.213 if A==3 else -0.065
@table(5,5)
def dd(A:Nat,B:Nat)->Real:
    return 0 if A==B else sqrt((px(A)-px(B))**2+(py(A)-py(B))**2)
def CC(a:Real)->Real:
    return sqrt(pi/a)**3
def OO(a:Real,b:Real,r:Real)->Real:
    return CC(a+b)*exp(-(a*b/(a+b))*r**2)
@table(100)
def k0(l:Nat)->Real:
    return CC(tt(l)+tt(l))
@table(100)
def ta(l:Nat)->Real:
    return tt(l)*tt(l)/(tt(l)+tt(l))
def GG(r:Real)->Real:
    return sum(cc(l)*k0(l)*exp(-ta(l)*r**2) for l in range(100))
def gr(k:Nat)->Real:
    return exp(11-k/40000)
@table(1000001)
def Gt(k:Nat)->Real:
    return GG(gr(k))
def uu(l:Nat,A:Nat,r:Real)->Real:
    return sum(0 if ww(l,A,m)==0 else ww(l,A,m)*OO(tt(l),bb(l,A,m),r) for m in range(8))
def vv(l:Nat,u:Real)->Real:
    return u-k0(l)/10 if l<l0() else max(0,u-k0(l)/2)
def HH(A:Nat,r:Real)->Real:
    return sum(cc(l)*vv(l,uu(l,A,r)) for l in range(100))
@table(30000,5)
def Ht(k:Nat,A:Nat)->Real:
    return HH(A,rr(k*10))
@table(5,3,300001)
def SS(A:Nat,p:Nat,k:Nat)->Real:
    return 0 if k==0 else SS(A,p,k-1)+aa(A,k-1)*(rr(k-1)**2)**p
def qb(a:Real,f:Real,g:Real,x:Real,y:Real)->Real:
    e=(abs(g)+abs(a)*(y-x))*(y-x)
    m=g+2*min(0,a*(y-x))
    return 3*(f-e)+2*min(x*m,y*m)-y*(abs(f)+e)**2
def qc(a:Real,b:Real,c:Real,x:Real,y:Real)->Real:
    return qb(a,c-2*b*x+a*x**2,2*(a*x-b),x,y)
def sg(l:Nat)->Real:
    return sum(ww(l,A,m)*ww(l,B,n)*OO(bb(l,A,m),bb(l,B,n),dd(A,B)) for A in range(5) for m in range(8) for B in range(5) for n in range(8))
NR=sum(ZZ(A)*ZZ(B)/dd(B,A) for A in range(5) for B in range(A))
@table(20)
def nm(i:Nat)->Real:
    return sum(co(i,m)*co(i,n)*CC(ex(i,m)+ex(i,n)) for m in range(9) for n in range(9))
@table(20,9)
def cn(i:Nat,m:Nat)->Real:
    return co(i,m)/sqrt(nm(i))
def ki(i:Nat)->Real:
    return sum(4*cn(i,m)*cn(i,n)*ex(i,m)*ex(i,n)*((CC(0.999999*(ex(i,m)+ex(i,n)))-CC(ex(i,m)+ex(i,n)))/(0.000001*(ex(i,m)+ex(i,n)))) for m in range(9) for n in range(9))
def j1(i:Nat,t:Real,r:Real)->Real:
    return sum(cn(i,m)*cn(i,n)*OO(ex(i,m)+ex(i,n),t,r) for m in range(9) for n in range(9))
def j2(i:Nat,j:Nat,t:Real)->Real:
    return sum(cn(j,m)*cn(j,n)*CC(ex(j,m)+ex(j,n)+t)*j1(i,(ex(j,m)+ex(j,n))*t/(ex(j,m)+ex(j,n)+t),dd(ce(i),ce(j))) for m in range(9) for n in range(9))
LB=20*EE()-sum(cc(l)*sg(l) for l in range(100))/2+NR
UB=0.50032*sum(ki(i) for i in range(20))+(sum(sum(1.00006*sum(cc(l)*k0(l)*j2(i,j,ta(l)) for l in range(100))+0.00021 if j<i else 0 for j in range(20))-sum(ZZ(A)*sum(cc(l)*k0(l)*j1(i,ta(l),dd(ce(i),A)) for l in range(100)) for A in range(5)) for i in range(20))+NR)
assert all(0<tt(l) and 0<=cc(l) and all(0<bb(l,A,m) and 0<=ww(l,A,m) for A in range(5) for m in range(8)) for l in range(100))
assert all(1<=ta(l)*gr(0)**2 for l in range(100)) and GG(0)*gr(1000000)<=1 and gr(1000000)<=0.000004 and 1<=0.00021*gr(0) and GG(gr(0))*gr(0)<=1
assert all(Gt(k+1)*gr(k)<=1 and 1/gr(k+1)<=1.00006*Gt(k)+0.00021+0.000004/gr(k)**2 for k in range(1000000))
assert rr(300000)==0 and rr(299999)<=0.0000011 and all(rr(k+1)<rr(k) for k in range(300000))
assert all(aa(A,k)==0 or rr(k)<=RR(A) for A in range(5) for k in range(300000))
assert all(A==B or RR(A)+RR(B)<=dd(A,B) for A in range(5) for B in range(5))
assert all(LL(A,k//200+1)<=0.4998*qc(SS(A,0,k+1),SS(A,1,k+1),SS(A,2,k+1),rr(k+1)**2,rr(k)**2)+Ht(k//10,A)+(0 if k==299999 else 0.00001/rr(k)**2-ZZ(A)/rr(k+1)) for A in range(5) for k in range(300000))
assert all(LL(A,0)<=sum(cc(l)*vv(l,0) for l in range(100))-ZZ(A)/rr(0) for A in range(5))
assert all(EE()<=sum(WW(A,B,i) for B in range(5)) and WW(A,A,i)<=LL(A,i) and all(A==B or WW(A,B,i)<=LL(B,j) or (0<j and rr((j-1)*200)-RR(B)<rr(i*200)-RR(A)) or (0<i and 0<j and rr((i-1)*200)+rr((j-1)*200)<dd(A,B)) or (0<i and rr((i-1)*200)+dd(A,B)<rr(j*200)) for B in range(5) for j in range(1501)) for A in range(5) for i in range(1501))
assert all(0<nm(i) and all(0<ex(i,m) and 0<=cn(i,m) for m in range(9)) for i in range(20))
assert -195.7703<=show(LB) and show(UB)< -154.5823
```

The certificate's arrays, by value or by size: tt: 100; cc: 100; bb: 100 × 5 × 8; ww: 100 × 5 × 8; l0 = 44; RR = [1.22, 1.2, 2.0, 2.0, 2.4]; rr: 300001; aa: 5 × 300000; LL: 5 × 1501; WW: 5 × 5 × 1501; EE = -3.073193082954176; ce = [0, 0, 0, 0, 0, 0, 0, 0, 1, 1, 1, 1, 1, 2, 2, 3, 3, 4, 4, 4]; ex: 20 × 9; co: 20 × 9.

The calls to `show` printed:

```text
[-195.7702907134292415902653 +/- 5.00e-23]
[-154.5823743927886908680974 +/- 3.05e-23]
```

## Proof

Comments that start with `-->` or `/->` are Lean's own output: what is new in the first goal and its hypotheses before the next tactic, apart from very long entries. In them, … is a subterm that hasn't changed since that goal or hypothesis was last shown.

```lean
open MeasureTheory Numerics Finset Filter Topology
noncomputable section
set_option maxHeartbeats 800000
abbrev X := Fin 20 → Space
abbrev ee (k : Fin 3) : Space := EuclideanSpace.single k 1
abbrev ev (i : Fin 20) (k : Fin 3) : X := Pi.single i (ee k)
def Ki (i : Fin 20) (ψ : X → ℝ) (x : X) := ∑ k, fderiv ℝ ψ x (ev i k)^2
def KK (ψ : X → ℝ) (x : X) := ∑ i, Ki i ψ x
def HI {α} [MeasureSpace α] (f : α → ℝ) (a : ℝ) := Integrable f ∧ ∫ x, f x = a
section
variable {α : Type} [MeasureSpace α] {f g : α → ℝ} {a b : ℝ}
lemma HI.of (h : Integrable f) : HI f (∫ x, f x) := ⟨h,rfl⟩
lemma HI.add (h : HI f a) (k : HI g b) : HI (fun x => f x+g x) (a+b) := ⟨h.1.add k.1, by rw [integral_add h.1 k.1,h.2,k.2]⟩
lemma HI.sub (h : HI f a) (k : HI g b) : HI (fun x => f x-g x) (a-b) := ⟨h.1.sub k.1, by rw [integral_sub h.1 k.1,h.2,k.2]⟩
lemma HI.mul (h : HI f a) (c : ℝ) : HI (fun x => c*f x) (c*a) := ⟨h.1.const_mul c, by rw [integral_const_mul,h.2]⟩
lemma HI.sum {ι} (s : Finset ι) {f : ι → α → ℝ} {a : ι → ℝ} (h : ∀ i ∈ s, HI (f i) (a i)) : HI (fun x => ∑ i ∈ s, f i x) (∑ i ∈ s, a i) := …  -- left out, as it's much like another proof
lemma HI.cg (h : HI f a) (k : ∀ x, f x=g x) (e : a=b) : HI g b := by rwa [← funext k,← e]
lemma HI.le (h : HI f a) (k : HI g b) (e : ∀ᵐ x, f x ≤ g x) : a ≤ b := by rw [← h.2,← k.2]; exact integral_mono_ae h.1 k.1 e
end
structure Tst (ψ : X → ℝ) : Prop where
 s : ContDiff ℝ (⊤:ℕ∞) ψ
 c : HasCompactSupport ψ
section
variable {ψ : X → ℝ} (h : Tst ψ)
include h
lemma Tst.d (v : X) : Continuous fun x => fderiv ℝ ψ x v := (h.s.continuous_fderiv (by simp)).clm_apply continuous_const
lemma Tst.i1 {V : X → ℝ} (c : Continuous V) : Integrable fun x => V x*ψ x := (c.mul h.s.continuous).integrable_of_hasCompactSupport h.c.mul_left
lemma Tst.i {V : X → ℝ} (c : Continuous V) : Integrable fun x => V x*ψ x^2 := by
 simpa [sq,mul_assoc] using h.i1 (c.mul h.s.continuous)
lemma Tst.di (v : X) : Integrable fun x => fderiv ℝ ψ x v^2 := by
 simp only [sq]; /-> ⊢ Integrable (fun x => (fderiv ℝ ψ x) v * (fderiv ℝ ψ x) v) volume -/ exact ((h.d v).mul (h.d v)).integrable_of_hasCompactSupport (h.c.fderiv_apply ℝ v).mul_left
lemma Tst.k (i) : HI (Ki i ψ) (∫ x, Ki i ψ x) := .of (integrable_finset_sum _ fun _ _ => h.di _)
lemma Tst.ibp {F G : X → ℝ} (v : X) (c : Continuous F) (d : Continuous G) (e : ∀ x, HasLineDerivAt ℝ F (G x) x v) :
 ∫ x, (G x-F x^2)*ψ x^2 ≤ ∫ x, fderiv ℝ ψ x v^2 := by
 have i : Integrable fun x => F x*(2*ψ x*fderiv ℝ ψ x v) :=
  ((h.i1 (c.mul (h.d v))).const_mul 2).congr (.of_forall fun x => by simp; /-> x : X  ⊢ 2 * (F x * (fderiv ℝ ψ x) v * ψ x) = F x * (2 * ψ x * (fderiv ℝ ψ x) v) -/ ring)
 have j := integral_bilinear_hasLineDerivAt_right_eq_neg_left_of_integrable (μ:=volume) (B:=ContinuousLinearMap.mul ℝ ℝ) (f:=F) (f':=G) (g:=fun x => ψ x^2) (g':=fun x => 2*ψ x*fderiv ℝ ψ x v) (v:=v) (h.i d) i (h.i c) (fun x _ => e x) (fun x _ => by
  --> x : X;  x✝ : x ∈ tsupport F  ⊢ HasLineDerivAt ℝ (fun x => ψ x ^ 2) (2 * ψ x * (fderiv ℝ ψ x) v) x v
  simpa using ((h.s.differentiable (by simp) x).hasFDerivAt.pow 2).hasLineDerivAt v)
 --> j : ∫ (x : X), ((ContinuousLinearMap.mul ℝ ℝ) (F x)) (2 * ψ x * (fderiv ℝ ψ x) v) = -∫ (x : X), ((ContinuousLinearMap.mul ℝ ℝ) (G x)) (ψ x ^ 2)
 have := (HI.of (h.i (V:=fun x => G x-F x^2) (by fun_prop))).le (((HI.of (h.di v)).add (.of i)).add (.of (h.i d))) (.of_forall fun x => by nlinarith [sq_nonneg (F x*ψ x+fderiv ℝ ψ x v)])
 --> this : ∫ (x : X), (G x - F x ^ 2) * ψ x ^ 2 ≤ ((∫ (x : X), (fderiv ℝ ψ x) v ^ 2) + ∫ (x : X), F x * (2 * ψ x * (fderiv ℝ ψ x) v)) + ∫ (x : X), G x * ψ x ^ 2
 simp only [ContinuousLinearMap.mul_apply'] at j
 --> j : ∫ (x : X), F x * (2 * ψ x * (fderiv ℝ ψ x) v) = -∫ (x : X), G x * ψ x ^ 2
 linarith
lemma Tst.rad (i : Fin 20) (S : Finset ℕ) (y : ℕ → X → Space) (cy : ∀ A, Continuous (y A))
 (sy : ∀ A x k (t:ℝ), y A (x+t • ev i k)=y A x+t • ee k) (f g : ℕ → ℝ → ℝ)
 (d : ∀ A s, 0≤ s → HasDerivAt (f A) (g A s) s) (cg : ∀ A, Continuous fun x => g A (‖y A x‖^2))
 (dj : ∀ x, ∀ A ∈ S, ∀ B ∈ S, B≠A → f A (‖y A x‖^2)=0 ∨ f B (‖y B x‖^2)=0) :
 ∃ a ≤ ∫ x, Ki i ψ x, HI (fun x => (∑ A ∈ S, (3*f A (‖y A x‖^2)+2*(‖y A x‖^2*g A (‖y A x‖^2))-‖y A x‖^2*f A (‖y A x‖^2)^2))*ψ x^2) a := by
 have cf A : Continuous fun x => f A (‖y A x‖^2) := continuous_iff_continuousAt.2 fun x =>
  (d A _ (sq_nonneg ‖y A x‖)).continuousAt.comp (f:=fun x => ‖y A x‖^2) ((cy A).norm.pow 2).continuousAt
 let F (k : Fin 3) x := ∑ A ∈ S, y A x k*f A (‖y A x‖^2)
 let G (k : Fin 3) x := ∑ A ∈ S, (f A (‖y A x‖^2)+2*y A x k^2*g A (‖y A x‖^2))
 have cF k : Continuous (F k) := continuous_finset_sum _ fun A _ => Continuous.mul (by fun_prop) (cf A)
 have cG k : Continuous (G k) := continuous_finset_sum _ fun A _ => (cf A).add (Continuous.mul (by fun_prop) (cg A))
 have b k := h.ibp (ev i k) (cF k) (cG k) (fun x => by
  --> k : Fin 3;  x : X  ⊢ HasLineDerivAt ℝ (F k) (G k x) x (ev i k)
  refine HasDerivAt.fun_sum fun A _ => ?_
  --> A : ℕ;  x✝ : A ∈ S
  --> ⊢ HasDerivAt (fun t => (y A (x + t • ev i k)).ofLp k * f A (‖y A (x + t • ev i k)‖ ^ 2)) (f A (‖y A x‖ ^ 2) + 2 * (y A x).ofLp k ^ 2 * g A (‖y A x‖ ^ 2)) 0
  simp only [sy]
  --> ⊢ HasDerivAt (fun t => (y A x + t • ee k).ofLp k * f A (‖y A x + t • ee k‖ ^ 2)) … 0
  have l := ((hasDerivAt_id' (0:ℝ)).smul_const (ee k)).const_add (y A x)
  --> l : HasDerivAt (fun x_1 => y A x + x_1 • ee k) (1 • ee k) 0
  have m := ((hasDerivAt_id' (0:ℝ)).const_add (y A x k)).fun_mul ((d A _ (sq_nonneg ‖y A x+(0:ℝ) • ee k‖)).comp 0 l.norm_sq)
  --> m : HasDerivAt (fun i => ((y A x).ofLp k + i) * (f A ∘ fun x_1 => ‖y A x + x_1 • ee k‖ ^ 2) i) (1 * (f A ∘ fun x_1 => ‖y A x + x_1 • ee k‖ ^ 2) 0 + ((y A x).ofLp k + 0) * (g A (‖y A x + 0 • ee k‖ ^ 2) * (2 * inner ℝ (y A x + 0 • ee k) (1 • ee k)))) 0
  refine (m.congr_deriv ?_).congr_of_eventuallyEq (.of_forall fun t => by simp)
  --> ⊢ 1 * (f A ∘ fun x_1 => ‖y A x + x_1 • ee k‖ ^ 2) 0 + ((y A x).ofLp k + 0) * (g A (‖y A x + 0 • ee k‖ ^ 2) * (2 * inner ℝ (y A x + 0 • ee k) (1 • ee k))) = f A (‖y A x‖ ^ 2) + …
  simp [EuclideanSpace.inner_single_right]; /-> ⊢ (y A x).ofLp k * (g A (‖y A x‖ ^ 2) * (2 * (y A x).ofLp k)) = 2 * (y A x).ofLp k ^ 2 * g A (‖y A x‖ ^ 2) -/ ring)
 --> b : ∀ (k : Fin 3), ∫ (x : X), (G k x - F k x ^ 2) * ψ x ^ 2 ≤ ∫ (x : X), (fderiv ℝ ψ x) (ev i k) ^ 2
 refine ⟨∑ k, ∫ x, (G k x-F k x^2)*ψ x^2,?_,(HI.sum univ fun k _ => HI.of (h.i (V:=fun x => G k x-F k x^2) ((cG k).sub ((cF k).pow 2)))).cg (fun x => ?_) rfl⟩
 --> ⊢ ∑ k, ∫ (x : X), (G k x - F k x ^ 2) * ψ x ^ 2 ≤ ∫ (x : X), Ki i ψ x
 · unfold Ki; rw [integral_finset_sum _ fun _ _ => h.di _]; /-> ⊢ ∑ k, ∫ (x : X), (G k x - F k x ^ 2) * ψ x ^ 2 ≤ ∑ i_1, ∫ (a : X), (fderiv ℝ ψ a) (ev i i_1) ^ 2 -/ exact sum_le_sum fun k _ => b k
 --> x : X  ⊢ ∑ i, (G i x - F i x ^ 2) * ψ x ^ 2 = …
 have e k : F k x^2=∑ A ∈ S, (y A x k*f A (‖y A x‖^2))^2 := by
  rw [sq,sum_mul_sum]; refine sum_congr rfl fun A a => ?_
  --> A : ℕ;  a : A ∈ S
  --> ⊢ ∑ j ∈ S, (y A x).ofLp k * f A (‖y A x‖ ^ 2) * ((y j x).ofLp k * f j (‖y j x‖ ^ 2)) = …
  rw [sum_eq_single_of_mem A a]; /-> ⊢ (y A x).ofLp k * f A (‖y A x‖ ^ 2) * … = ((y A x).ofLp k * f A (‖y A x‖ ^ 2)) ^ 2 -/ ring
  --> ⊢ ∀ b ∈ S, b ≠ A → (y A x).ofLp k * f A (‖y A x‖ ^ 2) * ((y b x).ofLp k * f b (‖y b x‖ ^ 2)) = 0
  intro B b n; /-> B : ℕ;  b : B ∈ S;  n : B ≠ A  ⊢ (y A x).ofLp k * f A (‖y A x‖ ^ 2) * ((y B x).ofLp k * f B (‖y B x‖ ^ 2)) = 0 -/ rcases dj x A a B b n with e|e <;> simp [e]
 rw [← sum_mul]; congr 1; simp only [e,G,← sum_sub_distrib]; rw [sum_comm]; refine sum_congr rfl fun A _ => ?_
 --> A : ℕ;  x✝ : A ∈ S
 --> ⊢ ∑ x_1, (f A (‖y A x‖ ^ 2) + 2 * (y A x).ofLp x_1 ^ 2 * g A (‖y A x‖ ^ 2) - ((y A x).ofLp x_1 * f A (‖y A x‖ ^ 2)) ^ 2) = … - ‖y A x‖ ^ 2 * f A (‖y A x‖ ^ 2) ^ 2
 generalize f A _=p; generalize g A _=q
 --> p q : ℝ
 --> ⊢ ∑ x_1, (p + 2 * (y A x).ofLp x_1 ^ 2 * q - ((y A x).ofLp x_1 * p) ^ 2) = 3 * p + 2 * (‖y A x‖ ^ 2 * q) - ‖y A x‖ ^ 2 * p ^ 2
 simp only [EuclideanSpace.norm_sq_eq,Fin.sum_univ_three,Real.norm_eq_abs,sq_abs]; /-> ⊢ p + 2 * (y A x).ofLp 0 ^ 2 * q - ((y A x).ofLp 0 * p) ^ 2 + (p + 2 * (y A x).ofLp 1 ^ 2 * q - ((y A x).ofLp 1 * p) ^ 2) + (p + 2 * (y A x).ofLp 2 ^ 2 * q - ((y A x).ofLp 2 * p) ^ 2) = 3 * p + 2 * (((y A x).ofLp 0 ^ 2 + (y A x).ofLp 1 ^ 2 + (y A x).ofLp 2 ^ 2) * q) - ((y A x).ofLp 0 ^ 2 + (y A x).ofLp 1 ^ 2 + (y A x).ofLp 2 ^ 2) * p ^ 2 -/ ring
lemma Tst.hardy (i : Fin 20) (y : X → Space) (cy : Continuous y)
 (sy : ∀ x k (t:ℝ), y (x+t • ev i k)=y x+t • ee k) (nz : ∀ᵐ x, 0<‖y x‖) :
 Integrable (fun x => 1/‖y x‖*ψ x^2) ∧ Integrable (fun x => 1/‖y x‖^2*ψ x^2) ∧ ∫ x, 1/‖y x‖^2*ψ x^2 ≤ 4*∫ x, Ki i ψ x := by
 have c := h.s.continuous
 --> c : Continuous ψ
 have I (e:ℝ) (p:0<e) := h.i (V:=fun x => 1/(‖y x‖^2+e)) (by fun_prop (disch:=intro x; /-> e : ℝ;  p : 0 < e;  x : X  ⊢ ‖y x‖ ^ 2 + e ≠ 0 -/ positivity))
 --> I : ∀ (e : ℝ), 0 < e → Integrable (fun x => 1 / (‖y x‖ ^ 2 + e) * ψ x ^ 2) volume
 have b (e:ℝ) (p:0<e) : ∫ x, 1/(‖y x‖^2+e)*ψ x^2 ≤ 4*∫ x, Ki i ψ x := by
  obtain ⟨a,l,m⟩ := h.rad i {0} (fun _ => y) (fun _ => cy) (fun _ => sy) (fun _ s => (s+e)⁻¹/2) (fun _ s => -1/(s+e)^2/2)
   (fun _ s z => (((hasDerivAt_id' s).add_const e).inv (by positivity)).div_const 2) (fun _ => Continuous.div_const (by fun_prop (disch:=intro x; positivity)) _) (by simp)
  --> a : ℝ;  l : a ≤ ∫ (x : X), Ki i ψ x
  --> m : HI (fun x => (∑ A ∈ {0}, (3 * ((‖y x‖ ^ 2 + e)⁻¹ / 2) + 2 * (‖y x‖ ^ 2 * (-1 / (‖y x‖ ^ 2 + e) ^ 2 / 2)) - ‖y x‖ ^ 2 * ((‖y x‖ ^ 2 + e)⁻¹ / 2) ^ 2)) * ψ x ^ 2) a
  refine ((HI.of (I e p)).le (m.mul 4) (.of_forall fun x => ?_)).trans (by linarith)
  --> x : X
  --> ⊢ 1 / (‖y x‖ ^ 2 + e) * ψ x ^ 2 ≤ 4 * ((∑ A ∈ {0}, (3 * ((‖y x‖ ^ 2 + e)⁻¹ / 2) + 2 * (‖y x‖ ^ 2 * (-1 / (‖y x‖ ^ 2 + e) ^ 2 / 2)) - ‖y x‖ ^ 2 * ((‖y x‖ ^ 2 + e)⁻¹ / 2) ^ 2)) * ψ x ^ 2)
  rw [sum_singleton,← mul_assoc]; refine mul_le_mul_of_nonneg_right ?_ (sq_nonneg _)
  --> ⊢ 1 / (‖y x‖ ^ 2 + e) ≤ 4 * …
  field_simp; /-> ⊢ (‖y x‖ ^ 2 + e) * 2 ^ 2 ≤ 4 * (2 * ((‖y x‖ ^ 2 + e) * 3 + -(‖y x‖ ^ 2 * 2)) - ‖y x‖ ^ 2) -/ nlinarith
 have k0 : 0≤4*∫ x, Ki i ψ x := by unfold Ki; /-> ⊢ 0 ≤ 4 * ∫ (x : X), ∑ k, (fderiv ℝ ψ x) (ev i k) ^ 2 -/ positivity
 have L : ∫⁻ x, ENNReal.ofReal (1/‖y x‖^2*ψ x^2) ≤ .ofReal (4*∫ x, Ki i ψ x) := by
  refine le_of_tendsto' (lintegral_tendsto_of_tendsto_of_monotone (f:=fun n x => .ofReal (1/(‖y x‖^2+1/(n+1))*ψ x^2)) (fun n => by fun_prop) (.of_forall fun x m n l => by dsimp only; gcongr) ?_) fun n => ?_
  --> ⊢ ∀ᵐ (x : X), Tendsto (fun n => ENNReal.ofReal (1 / (‖y x‖ ^ 2 + 1 / (↑n + 1)) * ψ x ^ 2)) atTop (𝓝 (ENNReal.ofReal (1 / ‖y x‖ ^ 2 * ψ x ^ 2)))
  · filter_upwards [nz] with x p
    --> x : X;  p : 0 < ‖y x‖
    refine ENNReal.tendsto_ofReal ((tendsto_const_nhds.div ?_ (by positivity)).mul_const _)
    --> ⊢ Tendsto (fun n => ‖y x‖ ^ 2 + 1 / (↑n + 1)) atTop (𝓝 (‖y x‖ ^ 2))
    simpa using (tendsto_one_div_add_atTop_nhds_zero_nat (𝕜:=ℝ)).const_add (‖y x‖^2)
  --> n : ℕ  ⊢ ∫⁻ (x : X), ENNReal.ofReal (1 / (‖y x‖ ^ 2 + 1 / (↑n + 1)) * ψ x ^ 2) ≤ …
  rw [← ofReal_integral_eq_lintegral_ofReal (I _ (by positivity)) (.of_forall fun x => by positivity)]
  --> ⊢ ENNReal.ofReal (∫ (x : X), 1 / (‖y x‖ ^ 2 + 1 / (↑n + 1)) * ψ x ^ 2) ≤ …
  exact ENNReal.ofReal_le_ofReal (b _ (by positivity))
 have p : 0 ≤ᵐ[volume] fun x => 1/‖y x‖^2*ψ x^2 := .of_forall fun x => by positivity
 have J : Integrable (fun x => 1/‖y x‖^2*ψ x^2) := ⟨Measurable.aestronglyMeasurable (by fun_prop),(hasFiniteIntegral_iff_ofReal p).2 (L.trans_lt ENNReal.ofReal_lt_top)⟩
 refine ⟨(J.add (h.i (continuous_const (y:=1)))).mono' (Measurable.aestronglyMeasurable (by fun_prop)) (.of_forall fun x => ?_),J,?_⟩
 --> x : X  ⊢ ‖1 / ‖y x‖ * ψ x ^ 2‖ ≤ ((fun x => 1 / ‖y x‖ ^ 2 * ψ x ^ 2) + fun x => 1 * ψ x ^ 2) x
 · rw [Real.norm_of_nonneg (by positivity),Pi.add_apply,← add_mul,← one_div_pow]
   --> ⊢ 1 / ‖y x‖ * ψ x ^ 2 ≤ ((1 / ‖y x‖) ^ 2 + 1) * ψ x ^ 2
   exact mul_le_mul_of_nonneg_right (by nlinarith [sq_nonneg (1/‖y x‖-1)]) (sq_nonneg _)
 --> ⊢ ∫ (x : X), 1 / ‖y x‖ ^ 2 * ψ x ^ 2 ≤ 4 * ∫ (x : X), Ki i ψ x
 rwa [← ofReal_integral_eq_lintegral_ofReal J p,ENNReal.ofReal_le_ofReal_iff k0] at L
end
def PP (A : ℕ) : Space := !₂[px A,py A,0]
lemma dP (A B) : ‖PP A-PP B‖=dd A B := by
 unfold dd; split_ifs with h
 · simp [h]
 simp [PP,EuclideanSpace.norm_eq,Fin.sum_univ_three]
lemma ae1 : ∀ᵐ x : X, ∀ i A, 0<‖x i-PP A‖ := by
 simp only [ae_all_iff,norm_pos_iff,sub_ne_zero]; exact fun i A => Measure.ae_eval_ne (fun _ => volume) i _
lemma ae2 : ∀ᵐ x : X, ∀ i j, j< i → 0<‖x i-x j‖ := …  -- left out, as it's much like another proof
def Tst.h1 {ψ} (h : Tst ψ) (i A) := h.hardy i (fun x => x i-PP A) (by fun_prop) (by intros; simp [ev]; abel) (ae1.mono fun _ h => h i A)
def Tst.h2 {ψ} (h : Tst ψ) (i j : Fin 20) (l : j ∈ Iio i) := h.hardy i (fun x => x i-x j) (by fun_prop) (by intros; simp [ev,(mem_Iio.1 l).ne]; abel) (ae2.mono fun _ h => h i j (mem_Iio.1 l))
def Pot (u v : ℝ → ℝ) (x : X) := ∑ i, (∑ j ∈ Iio i, u ‖x i-x j‖-∑ A ∈ range 5, ZZ A*v ‖x i-PP A‖)+NR
lemma HI.pot {u v : ℝ → ℝ} {w : X → ℝ} {a : Fin 20 → Fin 20 → ℝ} {b : Fin 20 → ℕ → ℝ} (n : HI w 1)
 (p : ∀ i, ∀ j ∈ Iio i, HI (fun x : X => u ‖x i-x j‖*w x) (a i j)) (q : ∀ i A, HI (fun x : X => v ‖x i-PP A‖*w x) (b i A)) :
 HI (fun x => Pot u v x*w x) (∑ i, (∑ j ∈ Iio i, a i j-∑ A ∈ range 5, ZZ A*b i A)+NR) :=
 ((HI.sum univ fun i _ => (HI.sum _ (p i)).sub (HI.sum (range 5) fun A _ => (q i A).mul (ZZ A))).add (n.mul NR)).cg (fun x => by simp only [Pot,add_mul,sum_mul,sub_mul,mul_assoc]) (by rw [mul_one])
lemma pot (x) : particles.potential x=Pot (1/·) (1/·) x := by
 have n : nuclei=[(ZZ 0,PP 0),(ZZ 1,PP 1),(ZZ 2,PP 2),(ZZ 3,PP 3),(ZZ 4,PP 4)] := by simp [nuclei,ZZ,PP,px,py]
 have c : (![-1,-1,-1,-1,-1,-1,-1,-1,-1,-1,-1,-1,-1,-1,-1,-1,-1,-1,-1,-1] : Fin 20 → ℝ)=fun _ => -1 := by ext i; /-> i : Fin (Nat.succ 19)  ⊢ ![-1, -1, -1, -1, -1, -1, -1, -1, -1, -1, -1, -1, -1, -1, -1, -1, -1, -1, -1, -1] i = -1 -/ fin_cases i <;> rfl
 --> c : ![-1, -1, -1, -1, -1, -1, -1, -1, -1, -1, -1, -1, -1, -1, -1, -1, -1, -1, -1, -1] = fun x => -1
 simp only [particles,moving,c,n,Pot]; congr 1
 --> ⊢ ∑ x_1, (∑ x_2 < x_1, -1 * -1 / ‖x x_1 - x x_2‖ + (List.map (fun n => -1 * n.1 / ‖x x_1 - n.2‖) [(ZZ 0, PP 0), (ZZ 1, PP 1), (ZZ 2, PP 2), (ZZ 3, PP 3), (ZZ 4, PP 4)]).sum) = ∑ x_1, (∑ x_2 < x_1, 1 / ‖x x_1 - x x_2‖ - ∑ x_2 ∈ range 5, ZZ x_2 * (1 / ‖x x_1 - PP x_2‖))
 · refine sum_congr rfl fun i _ => ?_
   --> i : Fin 20;  x✝ : i ∈ univ
   --> ⊢ ∑ x_1 < i, -1 * -1 / ‖x i - x x_1‖ + (List.map (fun n => -1 * n.1 / ‖x i - n.2‖) …).sum = ∑ x_1 < i, 1 / ‖x i - x x_1‖ - ∑ x_1 ∈ range 5, ZZ x_1 * (1 / ‖x i - PP x_1‖)
   simp [sum_range_succ]; /-> ⊢ ∑ x_1 < i, ‖x i - x x_1‖⁻¹ + (-ZZ 0 / ‖x i - PP 0‖ + (-ZZ 1 / ‖x i - PP 1‖ + (-ZZ 2 / ‖x i - PP 2‖ + (-ZZ 3 / ‖x i - PP 3‖ + -ZZ 4 / ‖x i - PP 4‖)))) = ∑ x_1 < i, ‖x i - x x_1‖⁻¹ - (ZZ 0 * ‖x i - PP 0‖⁻¹ + ZZ 1 * ‖x i - PP 1‖⁻¹ + ZZ 2 * ‖x i - PP 2‖⁻¹ + ZZ 3 * ‖x i - PP 3‖⁻¹ + ZZ 4 * ‖x i - PP 4‖⁻¹) -/ ring
 --> ⊢ nuclearRepulsion [(ZZ 0, PP 0), (ZZ 1, PP 1), (ZZ 2, PP 2), (ZZ 3, PP 3), (ZZ 4, PP 4)] = NR
 simp [nuclearRepulsion,NR,sum_range_succ,dP]; ring
lemma st {ψ} (s : particles.IsState ψ) : Tst ψ ∧ HI (fun x => ψ x^2) 1 ∧ HI (fun x => Pot (1/·) (1/·) x*ψ x^2) (particles.energy ψ-1/2*∑ i, ∫ x, Ki i ψ x) := by
 have h : Tst ψ := ⟨s.1,s.2.1⟩
 have n : HI (fun x => ψ x^2) 1 := ⟨integrable_of_integral_eq_one s.2.2.2,s.2.2.2⟩
 have p := n.pot (u:=(1/·)) (v:=(1/·)) (fun i j l => .of (h.h2 i j l).1) (fun i A => .of (h.h1 i A).1)
 --> p : HI (fun x => Pot (fun x => 1 / x) (fun x => 1 / x) x * ψ x ^ 2) (∑ i, ((∑ j < i, ∫ (x : X), 1 / ‖x i - x j‖ * ψ x ^ 2) - ∑ A ∈ range 5, ZZ A * ∫ (x : X), 1 / ‖x i - PP A‖ * ψ x ^ 2) + NR)
 have m i : particles.mass i=1 := by fin_cases i <;> rfl
 have e : particles.energy ψ=_ := ((((HI.sum univ fun i _ => h.k i).mul (1/2)).add p).cg (fun x => by simp only [pot,kinetic,m,Ki,← sum_div]; ring) rfl).2
 --> e : particles.energy ψ = (1 / 2 * ∑ i, ∫ (x : X), Ki i ψ x) + (∑ i, ((∑ j < i, ∫ (x : X), 1 / ‖x i - x j‖ * ψ x ^ 2) - ∑ A ∈ range 5, ZZ A * ∫ (x : X), 1 / ‖x i - PP A‖ * ψ x ^ 2) + NR)
 exact ⟨h,n,p.cg (fun _ => rfl) (by rw [e]; /-> ⊢ ∑ i, ((∑ j < i, ∫ (x : X), 1 / ‖x i - x j‖ * ψ x ^ 2) - ∑ A ∈ range 5, ZZ A * ∫ (x : X), 1 / ‖x i - PP A‖ * ψ x ^ 2) + NR = (1 / 2 * ∑ i, ∫ (x : X), Ki i ψ x) + (∑ i, ((∑ j < i, ∫ (x : X), 1 / ‖x i - x j‖ * ψ x ^ 2) - ∑ A ∈ range 5, ZZ A * ∫ (x : X), 1 / ‖x i - PP A‖ * ψ x ^ 2) + NR) - 1 / 2 * ∑ i, ∫ (x : X), Ki i ψ x -/ ring)⟩
lemma tri (f : Fin 20 → Fin 20 → ℝ) (s : ∀ i j, f i j=f j i) : ∑ i, ∑ j, f i j=2*∑ i, ∑ j ∈ Iio i, f i j+∑ i, f i i := …  -- left out, as it's much like another proof
def ga (a : ℝ) (y : Space) := Real.exp (-a*‖y‖^2)
lemma g1 {a : ℝ} (h : 0<a) (p : Space) : HI (fun y => ga a (y-p)) (CC a) := by
 have e : ∫ y, ga a (y-p)=CC a := by
  rw [integral_sub_right_eq_self (ga a)]; unfold ga CC
  --> ⊢ ∫ (x : Space), Real.exp (-a * ‖x‖ ^ 2) ∂volume = √(Real.pi / a) ^ 3
  rw [GaussianFourier.integral_rexp_neg_mul_sq_norm h,Real.sqrt_eq_rpow,← Real.rpow_natCast,← Real.rpow_mul (by positivity)]; /-> ⊢ (Real.pi / a) ^ (↑(Module.finrank ℝ Space) / 2) = (Real.pi / a) ^ (1 / 2 * ↑3) -/ norm_num
 exact ⟨.of_integral_ne_zero (by rw [e]; unfold CC; positivity),e⟩
lemma g2 {a b : ℝ} (h : 0<a) (k : 0<b) (p q : Space) : HI (fun y => ga a (y-p)*ga b (y-q)) (OO a b ‖p-q‖) := by
 refine ((g1 (add_pos h k) ((a/(a+b)) • p+(b/(a+b)) • q)).mul (ga (a*b/(a+b)) (p-q))).cg (fun y => ?_) (mul_comm _ _)
 --> y : Space
 --> ⊢ ga (a * b / (a + b)) (p - q) * ga (a + b) (y - ((a / (a + b)) • p + (b / (a + b)) • q)) = ga a (y - p) * ga b (y - q)
 simp only [ga,← Real.exp_add]; congr 1
 --> ⊢ -(a * b / (a + b)) * ‖p - q‖ ^ 2 + -(a + b) * ‖y - …‖ ^ 2 = -a * ‖y - p‖ ^ 2 + -b * ‖y - q‖ ^ 2
 simp [EuclideanSpace.norm_sq_eq,Fin.sum_univ_three]; field_simp; ring
lemma cell (g : ℕ → ℝ) (r : ℝ) (n : ℕ) (a : r≤ g 0) (b : g n<r) : ∃ k<n, g (k+1)<r ∧ r≤ g k := by
 induction n with
 --> b : g 0 < r  ⊢ ∃ k < 0, g (k + 1) < r ∧ r ≤ g k
 | zero => linarith
 | succ n ih =>
  --> ih : g n < r → ∃ k < n, g (k + 1) < r ∧ r ≤ g k;  b : g (n + 1) < r
  --> ⊢ ∃ k < n + 1, g (k + 1) < r ∧ r ≤ g k
  rcases lt_or_ge (g n) r with h|h
  --> h : g n < r
  · obtain ⟨k,l,m⟩ := ih h; /-> k : ℕ;  l : k < n;  m : g (k + 1) < r ∧ r ≤ g k -/ exact ⟨k,by omega,m⟩
  --> h : r ≤ g n
  exact ⟨n,by omega,b,h⟩
lemma k0p (l) : 0≤ k0 l := by unfold k0 CC; /-> ⊢ 0 ≤ √(Real.pi / (tt l + tt l)) ^ 3 -/ positivity
lemma Zp (A) : 0≤ ZZ A ∧ ZZ A≤7 := by unfold ZZ; /-> ⊢ 0 ≤ ↑(if A = 0 then 7 else if A = 1 then 5 else 3) ∧ ↑(if A = 0 then 7 else if A = 1 then 5 else 3) ≤ 7 -/ split_ifs <;> norm_num
lemma tap (F : Facts) {l} (h : l ∈ range 100) : 0<ta l := by have := (F.1 l (mem_range.1 h)).1; unfold ta; /-> this : 0 < tt l  ⊢ 0 < tt l * tt l / (tt l + tt l) -/ positivity
lemma ccp (F : Facts) {l} (h : l ∈ range 100) : 0≤ cc l := (F.1 l (mem_range.1 h)).2.1
lemma G0 (F : Facts) (r) : 0≤ GG r := sum_nonneg fun l h => by have := ccp F h; have := k0p l; /-> this✝ : 0 ≤ cc l;  this : 0 ≤ k0 l  ⊢ 0 ≤ cc l * k0 l * Real.exp (-ta l * r ^ 2) -/ positivity
lemma Gm (F : Facts) {r s : ℝ} (a : 0≤ r) (b : r≤ s) : GG s≤ GG r := sum_le_sum fun l h => by
 --> ⊢ cc l * k0 l * Real.exp (-ta l * s ^ 2) ≤ cc l * k0 l * Real.exp (-ta l * r ^ 2)
 have := ccp F h; have := k0p l; have := tap F h; simp only [neg_mul]; /-> this✝¹ : 0 ≤ cc l;  this✝ : 0 ≤ k0 l;  this : 0 < ta l  ⊢ cc l * k0 l * Real.exp (-(ta l * s ^ 2)) ≤ cc l * k0 l * Real.exp (-(ta l * r ^ 2)) -/ gcongr
lemma Gb (F : Facts) {r : ℝ} (p : 0<r) : GG r≤1/r ∧ 1/r≤1.00006*GG r+0.00021+0.000004/r^2 := by
 obtain ⟨a,b,c,d,e⟩ := F.2.1
 --> a : ∀ l < 100, 1 ≤ ta l * gr 0 ^ 2;  b : GG 0 * gr 1000000 ≤ 1;  c : gr 1000000 ≤ 4e-6
 --> d : 1 ≤ 21e-5 * gr 0;  e : GG (gr 0) * gr 0 ≤ 1
 have gp k : 0<gr k := Real.exp_pos _
 have z := G0 F r
 --> z : 0 ≤ GG r
 rw [le_div_iff₀ p]
 --> ⊢ GG r * r ≤ 1 ∧ 1 / r ≤ 1.00006 * GG r + 21e-5 + 4e-6 / r ^ 2
 rcases le_total (gr 0) r with h|h
 --> h : gr 0 ≤ r
 · constructor
   --> ⊢ GG r * r ≤ 1
   · refine le_trans ?_ e
     --> ⊢ GG r * r ≤ GG (gr 0) * gr 0
     simp only [GG,sum_mul]; refine sum_le_sum fun l m => ?_
     --> l : ℕ;  m : l ∈ range 100
     --> ⊢ cc l * k0 l * Real.exp (-ta l * r ^ 2) * r ≤ cc l * k0 l * Real.exp (-ta l * gr 0 ^ 2) * gr 0
     rw [mul_assoc,mul_assoc (_*_)]; refine mul_le_mul_of_nonneg_left ?_ (mul_nonneg (ccp F m) (k0p l))
     --> ⊢ Real.exp (-ta l * r ^ 2) * r ≤ Real.exp (-ta l * gr 0 ^ 2) * gr 0
     have t := tap F m; have u := a l (mem_range.1 m); have g := gp 0
     --> t : 0 < ta l;  u : 1 ≤ ta l * gr 0 ^ 2;  g : 0 < gr 0
     have : r≤ Real.exp (ta l*(r^2-gr 0^2))*gr 0 := by
      refine le_trans ?_ (mul_le_mul_of_nonneg_right (Real.add_one_le_exp _) g.le)
      --> ⊢ r ≤ (ta l * (r ^ 2 - gr 0 ^ 2) + 1) * gr 0
      have : 0≤(r-gr 0)*(ta l*gr 0^2-1+ta l*r*gr 0) := mul_nonneg (by linarith) (add_nonneg (by linarith) (by positivity))
      linarith
     refine (mul_le_mul_of_nonneg_left this (Real.exp_pos _).le).trans_eq ?_
     --> ⊢ Real.exp (-ta l * r ^ 2) * (Real.exp (ta l * (r ^ 2 - gr 0 ^ 2)) * gr 0) = Real.exp (-ta l * gr 0 ^ 2) * gr 0
     rw [← mul_assoc,← Real.exp_add]; congr 2; /-> ⊢ -ta l * r ^ 2 + ta l * (r ^ 2 - gr 0 ^ 2) = -ta l * gr 0 ^ 2 -/ ring
   --> ⊢ 1 / r ≤ 1.00006 * GG r + 21e-5 + 4e-6 / r ^ 2
   have : 1/r≤0.00021 := by rw [div_le_iff₀ p]; /-> ⊢ 1 ≤ 21e-5 * r -/ linarith
   have : 0≤0.000004/r^2 := by positivity
   linarith
 --> h : r ≤ gr 0
 rcases le_or_gt r (gr 1000000) with k|k
 --> k : r ≤ gr 1000000
 · refine ⟨(mul_le_mul (Gm F le_rfl p.le) k p.le (G0 F _)).trans b,?_⟩
   --> ⊢ 1 / r ≤ 1.00006 * GG r + 21e-5 + 4e-6 / r ^ 2
   have : 1/r≤0.000004/r^2 := by rw [div_le_div_iff₀ p (by positivity)]; /-> ⊢ 1 * r ^ 2 ≤ 4e-6 * r -/ nlinarith
   linarith
 --> k : gr 1000000 < r
 obtain ⟨k,l,m,n⟩ := cell gr r _ h k
 --> k : ℕ;  l : k < 1000000;  m : gr (k + 1) < r;  n : r ≤ gr k
 obtain ⟨u,v⟩ := F.2.2.1 k l
 --> u : Gt (k + 1) * gr k ≤ 1;  v : 1 / gr (k + 1) ≤ 1.00006 * Gt k + 21e-5 + 4e-6 / gr k ^ 2
 refine ⟨(mul_le_mul (Gm F (gp _).le m.le) n p.le (G0 F _)).trans u,?_⟩
 --> ⊢ 1 / r ≤ 1.00006 * GG r + 21e-5 + 4e-6 / r ^ 2
 refine (one_div_le_one_div_of_le (gp _) m.le).trans (v.trans ?_)
 --> ⊢ 1.00006 * Gt k + 21e-5 + 4e-6 / gr k ^ 2 ≤ 1.00006 * GG r + 21e-5 + 4e-6 / r ^ 2
 have : Gt k≤ GG r := Gm F p.le n
 gcongr
lemma gs {ι κ} (s : Finset ι) (t : Finset κ) (c a : ι → ℝ) (d b : κ → ℝ) (p : ι → Space) (q : κ → Space) (h : ∀ i ∈ s, 0<a i) (k : ∀ j ∈ t, 0<b j) :
 HI (fun y => (∑ i ∈ s, c i*ga (a i) (y-p i))*∑ j ∈ t, d j*ga (b j) (y-q j)) (∑ i ∈ s, ∑ j ∈ t, c i*d j*OO (a i) (b j) ‖p i-q j‖) :=
 (HI.sum s fun i m => HI.sum t fun j n => (g2 (h i m) (k j n) (p i) (q j)).mul (c i*d j)).cg (fun y => by rw [sum_mul_sum]; exact sum_congr rfl fun _ _ => sum_congr rfl fun _ _ => by ring) rfl
lemma Op (a b r) : 0≤ OO a b r := by unfold OO CC; /-> ⊢ 0 ≤ √(Real.pi / (a + b)) ^ 3 * Real.exp (-(a * b / (a + b)) * r ^ 2) -/ positivity
lemma ue (l A r) : uu l A r=∑ m ∈ range 8, ww l A m*OO (tt l) (bb l A m) r := sum_congr rfl fun m _ => by split_ifs with h <;> simp [h]
lemma u0 (F : Facts) {l A} (h : l<100) (a : A<5) (r) : 0≤ uu l A r := by
 rw [ue]; /-> ⊢ 0 ≤ ∑ m ∈ range 8, ww l A m * OO (tt l) (bb l A m) r -/ exact sum_nonneg fun m k => mul_nonneg ((F.1 l h).2.2 A a m (mem_range.1 k)).2 (Op ..)
lemma shell (F : Facts) {l} (h : l<100) (x : X) : ∑ i, ∑ A ∈ range 5, vv l (uu l A ‖x i-PP A‖)-sg l/2 ≤ ∑ i, ∑ j ∈ Iio i, OO (tt l) (tt l) ‖x i-x j‖ := by
 have E (i : Fin 20) : ∃ g : ℝ, (g=0 ∨ g=1) ∧ ∑ A ∈ range 5, vv l (uu l A ‖x i-PP A‖) ≤ g*(∑ A ∈ range 5, uu l A ‖x i-PP A‖)-g*k0 l/2 := by
  unfold vv; split_ifs
  --> h✝ : l < l0  ⊢ ∃ g, (g = 0 ∨ g = 1) ∧ ∑ x_1 ∈ range 5, (uu l x_1 ‖x i - PP x_1‖ - k0 l / 10) ≤ …
  · exact ⟨1,.inr rfl,by simp; /-> ⊢ ∑ x_1 ∈ range 5, uu l x_1 ‖x i - PP x_1‖ ≤ ∑ x_1 ∈ range 5, uu l x_1 ‖x i - PP x_1‖ - k0 l / 2 + 5 * (k0 l / 10) -/ linarith⟩
  --> h✝ : ¬l < l0
  --> ⊢ ∃ g, (g = 0 ∨ g = 1) ∧ ∑ x_1 ∈ range 5, max 0 (uu l x_1 ‖x i - PP x_1‖ - k0 l / 2) ≤ …
  by_cases e : ∀ A ∈ range 5, uu l A ‖x i-PP A‖-k0 l/2≤0
  --> e : ∀ A ∈ range 5, uu l A ‖x i - PP A‖ - k0 l / 2 ≤ 0
  · exact ⟨0,.inl rfl,by rw [sum_eq_zero fun A a => max_eq_left (e A a)]; /-> ⊢ 0 ≤ 0 * ∑ A ∈ range 5, uu l A ‖x i - PP A‖ - 0 * k0 l / 2 -/ simp⟩
  --> e : ¬∀ A ∈ range 5, uu l A ‖x i - PP A‖ - k0 l / 2 ≤ 0
  push Not at e; obtain ⟨A,a,e⟩ := e
  --> A : ℕ;  a : A ∈ range 5;  e : 0 < uu l A ‖x i - PP A‖ - k0 l / 2
  refine ⟨1,.inr rfl,?_⟩
  --> ⊢ … ≤ 1 * ∑ A ∈ range 5, uu l A ‖x i - PP A‖ - 1 * k0 l / 2
  rw [← add_sum_erase _ _ a,← add_sum_erase _ _ a,max_eq_right e.le]
  --> ⊢ uu l A ‖x i - PP A‖ - k0 l / 2 + ∑ x_1 ∈ (range 5).erase A, … ≤ 1 * (uu l A ‖x i - PP A‖ + ∑ x_1 ∈ (range 5).erase A, uu l x_1 ‖x i - PP x_1‖) - 1 * k0 l / 2
  have := sum_le_sum (s:=(range 5).erase A) fun B b => max_le (u0 F h (mem_range.1 (mem_of_mem_erase b)) ‖x i-PP B‖) (sub_le_self _ (div_nonneg (k0p l) zero_le_two))
  --> this : ∑ i_1 ∈ (range 5).erase A, max 0 (uu l i_1 ‖x i - PP i_1‖ - k0 l / 2) ≤ ∑ i_1 ∈ (range 5).erase A, uu l i_1 ‖x i - PP i_1‖
  linarith
 choose g g01 hg using E
 --> g : Fin 20 → ℝ;  g01 : ∀ (i : Fin 20), g i = 0 ∨ g i = 1
 --> hg : ∀ (i : Fin 20), ∑ A ∈ range 5, vv l (uu l A ‖x i - PP A‖) ≤ g i * ∑ A ∈ range 5, uu l A ‖x i - PP A‖ - g i * k0 l / 2
 obtain ⟨t,-,b⟩ := F.1 l h
 --> t : 0 < tt l;  b : ∀ A < 5, ∀ m < 8, 0 < bb l A m ∧ 0 ≤ ww l A m
 let S := range 8 |> (range 5).product
 have bp : ∀ p ∈ range 5 ×ˢ range 8, 0<bb l p.1 p.2 := fun p m => by simp only [mem_product,mem_range] at m; /-> p : ℕ × ℕ;  m : p.1 < 5 ∧ p.2 < 8  ⊢ 0 < bb l p.1 p.2 -/ exact (b _ m.1 _ m.2).1
 have q := ((gs univ _ g _ (fun p => ww l p.1 p.2) _ x (fun p => PP p.1) (fun _ _ => t) bp).mul 2).le ((gs univ univ g _ g _ x x (fun _ _ => t) (fun _ _ => t)).add (gs _ _ (fun p => ww l p.1 p.2) _ (fun p => ww l p.1 p.2) _ (fun p => PP p.1) (fun p => PP p.1) bp bp)) (.of_forall fun y => (by intro a b; nlinarith [sq_nonneg (a-b)] : ∀ a b : ℝ, 2*(a*b)≤ a*a+b*b) _ _)
 --> q : 2 * ∑ i, ∑ j ∈ range 5 ×ˢ range 8, g i * ww l j.1 j.2 * OO (tt l) (bb l j.1 j.2) ‖x i - PP j.1‖ ≤ ∑ i, ∑ j, g i * g j * OO (tt l) (tt l) ‖x i - x j‖ + ∑ i ∈ range 5 ×ˢ range 8, ∑ j ∈ range 5 ×ˢ range 8, ww l i.1 i.2 * ww l j.1 j.2 * OO (bb l i.1 i.2) (bb l j.1 j.2) ‖PP i.1 - PP j.1‖
 rw [tri _ (fun i j => by rw [norm_sub_rev,mul_comm (g i)])] at q
 --> q : … ≤ 2 * ∑ i, ∑ j < i, … + ∑ i, g i * g i * OO (tt l) (tt l) ‖x i - x i‖ + …
 simp only [sum_product,dP] at q
 --> q : 2 * ∑ x_1, ∑ x_2 ∈ range 5, ∑ x_3 ∈ range 8, g x_1 * ww l x_2 x_3 * OO (tt l) (bb l x_2 x_3) ‖x x_1 - PP x_2‖ ≤ … + ∑ x ∈ range 5, ∑ x_1 ∈ range 8, ∑ x_2 ∈ range 5, ∑ x_3 ∈ range 8, ww l x x_1 * ww l x_2 x_3 * OO (bb l x x_1) (bb l x_2 x_3) (dd x x_2)
 change _≤_+sg l at q
 --> q : 2 * ∑ x_1, ∑ x_2 ∈ range 5, ∑ x_3 ∈ range 8, g x_1 * ww l x_2 x_3 * OO (tt l) (bb l x_2 x_3) ‖x x_1 - PP x_2‖ ≤ 2 * ∑ i, ∑ j < i, g i * g j * OO (tt l) (tt l) ‖x i - x j‖ + ∑ i, g i * g i * OO (tt l) (tt l) ‖x i - x i‖ + sg l
 have d i : g i*g i*OO (tt l) (tt l) ‖x i-x i‖=g i*k0 l := by rcases g01 i with e|e <;> simp [e,OO,k0]
 have e i : ∑ A ∈ range 5, ∑ m ∈ range 8, g i*ww l A m*OO (tt l) (bb l A m) ‖x i-PP A‖=g i*∑ A ∈ range 5, uu l A ‖x i-PP A‖ := by simp only [ue,mul_sum,mul_assoc]
 simp only [d,e] at q
 --> q : 2 * ∑ x_1, g x_1 * ∑ A ∈ range 5, uu l A ‖x x_1 - PP A‖ ≤ … + ∑ x, g x * k0 l + sg l
 have u := sum_le_sum (s:=univ) fun i _ => hg i
 --> u : ∑ i, ∑ A ∈ range 5, vv l (uu l A ‖x i - PP A‖) ≤ ∑ i, (g i * ∑ A ∈ range 5, uu l A ‖x i - PP A‖ - g i * k0 l / 2)
 rw [sum_sub_distrib,← sum_div] at u
 --> u : … ≤ ∑ x_1, g x_1 * ∑ A ∈ range 5, uu l A ‖x x_1 - PP A‖ - (∑ i, g i * k0 l) / 2
 have : ∑ i, ∑ j ∈ Iio i, g i*g j*OO (tt l) (tt l) ‖x i-x j‖ ≤ ∑ i, ∑ j ∈ Iio i, OO (tt l) (tt l) ‖x i-x j‖ := sum_le_sum fun i _ => sum_le_sum fun j _ => by
  --> i : Fin 20;  x✝¹ : i ∈ univ;  j : Fin 20;  x✝ : j ∈ Iio i
  --> ⊢ g i * g j * OO (tt l) (tt l) ‖x i - x j‖ ≤ OO (tt l) (tt l) ‖x i - x j‖
  rcases g01 i with e|e <;> rcases g01 j with f|f <;> simp [e,f,Op]
 linarith
lemma ons (F : Facts) (x : X) : ∑ i, ∑ A ∈ range 5, HH A ‖x i-PP A‖-(∑ l ∈ range 100, cc l*sg l)/2 ≤ ∑ i, ∑ j ∈ Iio i, GG ‖x i-x j‖ := by
 have := sum_le_sum fun l h => mul_le_mul_of_nonneg_left (shell F (mem_range.1 h) x) (ccp F h)
 --> this : ∑ i ∈ range 100, cc i * (∑ i_1, ∑ A ∈ range 5, vv i (uu i A ‖x i_1 - PP A‖) - sg i / 2) ≤ ∑ i ∈ range 100, cc i * ∑ i_1, ∑ j < i_1, OO (tt i) (tt i) ‖x i_1 - x j‖
 simp only [mul_sub,sum_sub_distrib,mul_sum,sum_comm (s:=range 100)] at this
 --> this : ∑ x_1, ∑ y ∈ range 5, ∑ x_2 ∈ range 100, cc x_2 * vv x_2 (uu x_2 y ‖x x_1 - PP y‖) - ∑ x ∈ range 100, cc x * (sg x / 2) ≤ ∑ x_1, ∑ y < x_1, ∑ x_2 ∈ range 100, cc x_2 * OO (tt x_2) (tt x_2) ‖x x_1 - x y‖
 simp only [GG,mul_assoc,sum_div,mul_div_assoc]; /-> ⊢ … - ∑ x ∈ range 100, cc x * (sg x / 2) ≤ ∑ x_1, ∑ j < x_1, ∑ x_2 ∈ range 100, cc x_2 * (k0 x_2 * Real.exp (-ta x_2 * ‖x x_1 - x j‖ ^ 2)) -/ exact this
lemma vm (l) {a b : ℝ} (h : a≤ b) : vv l a≤ vv l b := by unfold vv; /-> ⊢ (if l < l0 then a - k0 l / 10 else max 0 (a - k0 l / 2)) ≤ if l < l0 then b - k0 l / 10 else max 0 (b - k0 l / 2) -/ split_ifs <;> gcongr
lemma Hm (F : Facts) {A} (a : A<5) {r s : ℝ} (p : 0≤ r) (q : r≤ s) : HH A s≤ HH A r := by
 refine sum_le_sum fun l h => mul_le_mul_of_nonneg_left (vm l ?_) (ccp F h)
 --> l : ℕ;  h : l ∈ range 100  ⊢ uu l A s ≤ uu l A r
 rw [ue,ue]; refine sum_le_sum fun m k => ?_
 --> m : ℕ;  k : m ∈ range 8  ⊢ ww l A m * OO (tt l) (bb l A m) s ≤ ww l A m * OO (tt l) (bb l A m) r
 obtain ⟨t,-,b⟩ := F.1 l (mem_range.1 h)
 --> t : 0 < tt l;  b : ∀ A < 5, ∀ m < 8, 0 < bb l A m ∧ 0 ≤ ww l A m
 obtain ⟨b,w⟩ := b A a m (mem_range.1 k)
 --> b : 0 < bb l A m;  w : 0 ≤ ww l A m
 simp only [OO,CC,neg_mul]; /-> ⊢ ww l A m * (√(Real.pi / (tt l + bb l A m)) ^ 3 * Real.exp (-(tt l * bb l A m / (tt l + bb l A m) * s ^ 2))) ≤ ww l A m * (√(Real.pi / (tt l + bb l A m)) ^ 3 * Real.exp (-(tt l * bb l A m / (tt l + bb l A m) * r ^ 2))) -/ gcongr
lemma rm (F : Facts) {j k} (a : j≤ k) (b : k≤300000) : rr k≤ rr j := by
 induction k,a using Nat.le_induction with
 --> b : j ≤ 300000  ⊢ rr j ≤ rr j
 | base => rfl
 --> ih : k ≤ 300000 → rr k ≤ rr j;  b : k + 1 ≤ 300000  ⊢ rr (k + 1) ≤ rr j
 | succ k _ ih => exact (F.2.2.2.1.2.2 k (by omega)).le.trans (ih (by omega))
lemma rp (F : Facts) {k} (b : k≤300000) : 0≤ rr k := F.2.2.2.1.1.ge.trans (rm F b le_rfl)
irreducible_def NN : ℕ := 300000
def ff (A : ℕ) (s : ℝ) := ∑ k ∈ range NN, aa A k*max 0 (rr k^2-s)^2
def fg (A : ℕ) (s : ℝ) := ∑ k ∈ range NN, aa A k*(2*max 0 (rr k^2-s)* -1)
def qq (A : ℕ) (s : ℝ) := 3*ff A s+2*(s*fg A s)-s*ff A s^2
lemma hinge (x : ℝ) : HasDerivAt (fun x : ℝ => max 0 x^2) (2*max 0 x) x := …  -- left out, as it's much like another proof
lemma Se (A p k) : SS A p k=∑ j ∈ range k, aa A j*(rr j^2)^p := by
 induction k with
 --> ⊢ SS A p 0 = ∑ j ∈ range 0, aa A j * (rr j ^ 2) ^ p
 | zero => rw [SS]; /-> ⊢ (if 0 = 0 then 0 else SS A p (0 - 1) + aa A (0 - 1) * (rr (0 - 1) ^ 2) ^ p) = … -/ simp
 --> ih : SS A p k = ∑ j ∈ range k, aa A j * (rr j ^ 2) ^ p
 --> ⊢ SS A p (k + 1) = ∑ j ∈ range (k + 1), aa A j * (rr j ^ 2) ^ p
 | succ k ih => rw [SS]; /-> ⊢ (if k + 1 = 0 then 0 else SS A p (k + 1 - 1) + aa A (k + 1 - 1) * (rr (k + 1 - 1) ^ 2) ^ p) = … -/ simp [ih,sum_range_succ]
lemma fe (A k) (s : ℝ) (h : k≤300000) (a : ∀ j<k, s≤ rr j^2) (b : ∀ j<300000, k≤ j → rr j^2≤ s) : ff A s=SS A 2 k-2*SS A 1 k*s+SS A 0 k*s^2 ∧ fg A s=2*(SS A 0 k*s-SS A 1 k) := by
 rw [← NN_def] at h b
 --> h : k ≤ NN;  b : ∀ j < NN, k ≤ j → rr j ^ 2 ≤ s
 simp only [ff,fg,Se,mul_sum,sum_mul,← sum_sub_distrib,← sum_add_distrib]
 --> ⊢ ∑ k ∈ range NN, aa A k * max 0 (rr k ^ 2 - s) ^ 2 = ∑ x ∈ range k, (aa A x * (rr x ^ 2) ^ 2 - 2 * (aa A x * (rr x ^ 2) ^ 1) * s + aa A x * (rr x ^ 2) ^ 0 * s ^ 2) ∧ ∑ k ∈ range NN, aa A k * (2 * max 0 (rr k ^ 2 - s) * -1) = ∑ i ∈ range k, 2 * (aa A i * (rr i ^ 2) ^ 0 * s - aa A i * (rr i ^ 2) ^ 1)
 constructor <;>
 · symm; refine sum_subset_zero_on_sdiff (range_mono h) (fun j m => ?_) (fun j m => ?_)
   · simp only [Finset.mem_sdiff,mem_range,not_lt] at m
     rw [max_eq_left (sub_nonpos.2 (b j m.1 m.2))]; ring
   rw [max_eq_right (sub_nonneg.2 (a j (mem_range.1 m)))]; ring
lemma qbl (a f g x y s u v : ℝ) (p : 0≤ x) (l : x≤ s) (h : s≤ y) (hu : u-f=(g+a*(s-x))*(s-x)) (hv : v=g+2*(a*(s-x))) : qb a f g x y≤3*u+2*(s*v)-s*u^2 := by
 have z : 0≤ s-x := by linarith
 have z' : 0≤ y-x := by linarith
 have e : |u-f|≤(|g|+|a| *(y-x))*(y-x) := by
  rw [hu,abs_mul,abs_of_nonneg z]; gcongr
  --> ⊢ |g + a * (s - x)| ≤ |g| + |a| * (y - x)
  refine (abs_add_le _ _).trans ?_
  --> ⊢ |g| + |a * (s - x)| ≤ |g| + |a| * (y - x)
  rw [abs_mul,abs_of_nonneg z]; /-> ⊢ |g| + |a| * (s - x) ≤ |g| + |a| * (y - x) -/ gcongr
 have m : g+2*min 0 (a*(y-x))≤ v := by
  have := min_le_left 0 (a*(y-x)); have := min_le_right 0 (a*(y-x))
  --> this✝ : min 0 (a * (y - x)) ≤ 0;  this : min 0 (a * (y - x)) ≤ a * (y - x)
  rcases le_total 0 a with k|k <;> nlinarith
 simp only [qb]
 --> ⊢ 3 * (f - (|g| + |a| * (y - x)) * (y - x)) + 2 * min (x * (g + 2 * min 0 (a * (y - x)))) (y * (g + 2 * min 0 (a * (y - x)))) - y * (|f| + (|g| + |a| * (y - x)) * (y - x)) ^ 2 ≤ 3 * u + 2 * (s * v) - s * u ^ 2
 generalize (|g|+|a| *(y-x))*(y-x)=E at *
 --> E : ℝ;  e : |u - f| ≤ E  ⊢ 3 * (f - E) + … - y * (|f| + E) ^ 2 ≤ 3 * u + 2 * (s * v) - s * u ^ 2
 generalize g+2*min 0 (a*(y-x))=M at *
 --> M : ℝ;  m : M ≤ v
 --> ⊢ 3 * (f - E) + 2 * min (x * M) (y * M) - y * (|f| + E) ^ 2 ≤ 3 * u + 2 * (s * v) - s * u ^ 2
 have : min (x*M) (y*M)≤ s*M := by
  rcases le_total 0 M with k|k
  --> k : 0 ≤ M
  exacts [min_le_of_left_le (by nlinarith),min_le_of_right_le (by nlinarith)]
 have := mul_le_mul_of_nonneg_left m (p.trans l)
 --> this : s * M ≤ s * v
 have : s*u^2≤ y*(|f|+E)^2 := mul_le_mul h (by rw [← sq_abs u]; exact pow_le_pow_left₀ (abs_nonneg _) (by linarith [abs_sub_abs_le_abs_sub u f]) 2) (sq_nonneg _) (by linarith)
 linarith [(abs_le.1 e).1]
def el (A : ℕ) (r : ℝ) := 0.4998*qq A (r^2)+HH A r+(0.00001*(1/r^2)-ZZ A*(1/r))
lemma bin (F : Facts) {A} (a : A<5) {r : ℝ} (p : 0<r) : ∃ i<1501, rr (i*200)≤ r ∧ (0< i → r≤ rr ((i-1)*200)) ∧ LL A i≤ el A r := by
 have ⟨_,_,_,⟨r0,r1,_⟩,_,_,c,t,_⟩ := id F
 --> left✝⁴ : ∀ l < 100, 0 < tt l ∧ 0 ≤ cc l ∧ ∀ A < 5, ∀ m < 8, 0 < bb l A m ∧ 0 ≤ ww l A m
 --> left✝³ : (∀ l < 100, 1 ≤ ta l * gr 0 ^ 2) ∧ GG 0 * gr 1000000 ≤ 1 ∧ gr 1000000 ≤ 4e-6 ∧ 1 ≤ 21e-5 * gr 0 ∧ GG (gr 0) * gr 0 ≤ 1
 --> left✝² : ∀ k < 1000000, Gt (k + 1) * gr k ≤ 1 ∧ 1 / gr (k + 1) ≤ 1.00006 * Gt k + 21e-5 + 4e-6 / gr k ^ 2
 --> r0 : rr 300000 = 0;  r1 : rr 299999 ≤ 11e-7;  right✝¹ : ∀ k < 300000, rr (k + 1) < rr k
 --> left✝¹ : ∀ A < 5, ∀ k < 300000, aa A k = 0 ∨ rr k ≤ RR A
 --> left✝ : ∀ A < 5, ∀ B < 5, A = B ∨ RR A + RR B ≤ dd A B
 --> c : ∀ A < 5, ∀ k < 300000, LL A (k / 200 + 1) ≤ 0.4998 * qc (SS A 0 (k + 1)) (SS A 1 (k + 1)) (SS A 2 (k + 1)) (rr (k + 1) ^ 2) (rr k ^ 2) + Ht (k / 10) A + if k = 299999 then 0 else 1e-5 / rr k ^ 2 - ZZ A / rr (k + 1)
 --> t : ∀ A < 5, LL A 0 ≤ ∑ l ∈ range 100, cc l * vv l 0 - ZZ A / rr 0
 --> right✝ : (∀ A < 5, ∀ i < 1501, EE ≤ ∑ B ∈ range 5, WW A B i ∧ WW A A i ≤ LL A i ∧ ∀ B < 5, ∀ j < 1501, A = B ∨ WW A B i ≤ LL B j ∨ 0 < j ∧ rr ((j - 1) * 200) - RR B < rr (i * 200) - RR A ∨ 0 < i ∧ 0 < j ∧ rr ((i - 1) * 200) + rr ((j - 1) * 200) < dd A B ∨ 0 < i ∧ rr ((i - 1) * 200) + dd A B < rr (j * 200)) ∧ (∀ i < 20, 0 < nm i ∧ ∀ m < 9, 0 < ex i m ∧ 0 ≤ cn i m) ∧ (-195.7703 ≤ LB ∧ UB < -154.5823) ∧ True
 have ⟨z,z7⟩ := Zp A
 --> z : 0 ≤ ZZ A;  z7 : ZZ A ≤ 7
 simp only [el,mul_one_div,qq]
 --> ⊢ ∃ i < 1501, rr (i * 200) ≤ r ∧ (0 < i → r ≤ rr ((i - 1) * 200)) ∧ LL A i ≤ 0.4998 * (3 * ff A (r ^ 2) + 2 * (r ^ 2 * fg A (r ^ 2)) - r ^ 2 * ff A (r ^ 2) ^ 2) + HH A r + (1e-5 / r ^ 2 - ZZ A / r)
 rcases le_total (rr 0) r with h|h
 --> h : rr 0 ≤ r
 · refine ⟨0,by omega,h,by simp,(t A a).trans ?_⟩
   --> ⊢ ∑ l ∈ range 100, cc l * vv l 0 - ZZ A / rr 0 ≤ …
   obtain ⟨u,v⟩ := fe A 0 (r^2) (by omega) (by simp) fun j l m => pow_le_pow_left₀ (rp F l.le) ((rm F m l.le).trans h) 2
   --> u : ff A (r ^ 2) = SS A 2 0 - 2 * SS A 1 0 * r ^ 2 + SS A 0 0 * (r ^ 2) ^ 2
   --> v : fg A (r ^ 2) = 2 * (SS A 0 0 * r ^ 2 - SS A 1 0)
   simp [Se] at u v
   --> u : ff A (r ^ 2) = 0;  v : fg A (r ^ 2) = 0
   have : 0<rr 0 := (rp F (k:=1) (by omega)).trans_lt (F.2.2.2.1.2.2 0 (by omega))
   have : ZZ A/r≤ ZZ A/rr 0 := by gcongr
   have : 0≤0.00001/r^2 := by positivity
   have : ∑ l ∈ range 100, cc l*vv l 0≤ HH A r := sum_le_sum fun l h => mul_le_mul_of_nonneg_left (vm l (u0 F (mem_range.1 h) a r)) (ccp F h)
   rw [u,v]; /-> ⊢ … ≤ 0.4998 * (3 * 0 + 2 * (r ^ 2 * 0) - r ^ 2 * 0 ^ 2) + HH A r + (1e-5 / r ^ 2 - ZZ A / r) -/ linarith
 --> h : r ≤ rr 0
 obtain ⟨k,l,m,n⟩ := cell rr r 300000 h (by linarith)
 --> k : ℕ;  l : k < 300000;  m : rr (k + 1) < r;  n : r ≤ rr k
 refine ⟨k/200+1,by omega,(rm F (by omega) (by omega)).trans m.le,fun _ => n.trans (rm F (by omega) l.le),(c A a k l).trans (add_le_add (add_le_add (mul_le_mul_of_nonneg_left ?_ (by norm_num)) (Hm F a p.le (n.trans (rm F (by omega) l.le)))) ?_)⟩
 --> ⊢ qc (SS A 0 (k + 1)) (SS A 1 (k + 1)) (SS A 2 (k + 1)) (rr (k + 1) ^ 2) (rr k ^ 2) ≤ … - r ^ 2 * ff A (r ^ 2) ^ 2
 · obtain ⟨u,v⟩ := fe A (k+1) (r^2) (by omega) (fun j _ => pow_le_pow_left₀ p.le (n.trans (rm F (by omega) l.le)) 2) fun j l w => pow_le_pow_left₀ (rp F l.le) ((rm F w l.le).trans m.le) 2
   --> u : ff A (r ^ 2) = SS A 2 (k + 1) - 2 * SS A 1 (k + 1) * r ^ 2 + SS A 0 (k + 1) * (r ^ 2) ^ 2
   --> v : fg A (r ^ 2) = 2 * (SS A 0 (k + 1) * r ^ 2 - SS A 1 (k + 1))
   exact qbl _ _ _ _ _ _ _ _ (sq_nonneg _) (pow_le_pow_left₀ (rp F (by omega)) m.le 2) (by gcongr) (by rw [u]; ring) (by rw [v]; /-> ⊢ 2 * (SS A 0 (k + 1) * r ^ 2 - SS A 1 (k + 1)) = 2 * (SS A 0 (k + 1) * rr (k + 1) ^ 2 - SS A 1 (k + 1)) + 2 * (SS A 0 (k + 1) * (r ^ 2 - rr (k + 1) ^ 2)) -/ ring)
 --> ⊢ (if k = 299999 then 0 else 1e-5 / rr k ^ 2 - ZZ A / rr (k + 1)) ≤ 1e-5 / r ^ 2 - ZZ A / r
 split_ifs with e
 --> e : k = 299999  ⊢ 0 ≤ 1e-5 / r ^ 2 - ZZ A / r
 · rw [e] at n; rw [sub_nonneg,div_le_div_iff₀ p (by positivity)]
   --> n : r ≤ rr 299999  ⊢ ZZ A * r ^ 2 ≤ 1e-5 * r
   have : ZZ A*r≤0.00001 := by nlinarith
   nlinarith
 --> e : ¬k = 299999  ⊢ 1e-5 / rr k ^ 2 - ZZ A / rr (k + 1) ≤ 1e-5 / r ^ 2 - ZZ A / r
 have : 0<rr (k+1) := (rp F (by omega)).trans_lt (F.2.2.2.1.2.2 (k+1) (by omega))
 gcongr
lemma geo (y : Space) (A B) : dd A B≤‖y-PP A‖+‖y-PP B‖ := by
 rw [← dP,norm_sub_rev y]; /-> ⊢ ‖PP A - PP B‖ ≤ ‖PP A - y‖ + ‖y - PP B‖ -/ exact norm_sub_le_norm_sub_add_norm_sub ..
lemma one (F : Facts) (y : Space) (p : ∀ A, 0<‖y-PP A‖) : EE≤∑ A ∈ range 5, el A ‖y-PP A‖ := by
 obtain ⟨A,a,m⟩ := exists_min_image (range 5) (fun A => ‖y-PP A‖-RR A) ⟨0,by simp⟩
 --> A : ℕ;  a : A ∈ range 5;  m : ∀ x' ∈ range 5, ‖y - PP A‖ - RR A ≤ ‖y - PP x'‖ - RR x'
 rw [mem_range] at a
 --> a : A < 5
 obtain ⟨i,i1,i2,i3,i4⟩ := bin F a (p A)
 --> i : ℕ;  i1 : i < 1501;  i2 : rr (i * 200) ≤ ‖y - PP A‖;  i3 : 0 < i → ‖y - PP A‖ ≤ rr ((i - 1) * 200)
 --> i4 : LL A i ≤ el A ‖y - PP A‖
 obtain ⟨u,v,w⟩ := F.2.2.2.2.2.2.2.2.1 A a i i1
 --> u : EE ≤ ∑ B ∈ range 5, WW A B i;  v : WW A A i ≤ LL A i
 --> w : ∀ B < 5, ∀ j < 1501, A = B ∨ WW A B i ≤ LL B j ∨ 0 < j ∧ rr ((j - 1) * 200) - RR B < rr (i * 200) - RR A ∨ 0 < i ∧ 0 < j ∧ rr ((i - 1) * 200) + rr ((j - 1) * 200) < dd A B ∨ 0 < i ∧ rr ((i - 1) * 200) + dd A B < rr (j * 200)
 refine u.trans (sum_le_sum fun B b => ?_)
 --> B : ℕ;  b : B ∈ range 5  ⊢ WW A B i ≤ el B ‖y - PP B‖
 obtain ⟨j,j1,j2,j3,j4⟩ := bin F (mem_range.1 b) (p B)
 --> j : ℕ;  j1 : j < 1501;  j2 : rr (j * 200) ≤ ‖y - PP B‖;  j3 : 0 < j → ‖y - PP B‖ ≤ rr ((j - 1) * 200)
 --> j4 : LL B j ≤ el B ‖y - PP B‖
 rcases w B (mem_range.1 b) j j1 with rfl|h|⟨s,h⟩|⟨s,t,h⟩|⟨s,h⟩
 --> b : A ∈ range 5;  j2 : rr (j * 200) ≤ ‖y - PP A‖;  j3 : 0 < j → ‖y - PP A‖ ≤ rr ((j - 1) * 200)
 --> j4 : LL A j ≤ el A ‖y - PP A‖  ⊢ WW A A i ≤ el A ‖y - PP A‖
 · linarith
 --> h : WW A B i ≤ LL B j
 · linarith
 --> s : 0 < j;  h : rr ((j - 1) * 200) - RR B < rr (i * 200) - RR A
 · linarith [j3 s,m B b]
 --> s : 0 < i;  t : 0 < j;  h : rr ((i - 1) * 200) + rr ((j - 1) * 200) < dd A B
 · linarith [i3 s,j3 t,geo y A B]
 --> s : 0 < i;  h : rr ((i - 1) * 200) + dd A B < rr (j * 200)
 linarith [i3 s,dP A B,norm_sub_le_norm_sub_add_norm_sub y (PP A) (PP B)]
lemma fz (F : Facts) {A r} (a : A<5) (h : RR A≤ r) : ff A (r^2)=0 := sum_eq_zero fun k m => by
 --> ⊢ aa A k * max 0 (rr k ^ 2 - r ^ 2) ^ 2 = 0
 rw [mem_range,NN_def] at m
 --> m : k < 300000
 rcases F.2.2.2.2.1 A a k m with e|e
 --> e : aa A k = 0
 · simp [e]
 --> e : rr k ≤ RR A
 rw [max_eq_left (sub_nonpos.2 (pow_le_pow_left₀ (rp F m.le) (e.trans h) 2))]; /-> ⊢ aa A k * 0 ^ 2 = 0 -/ ring
lemma lower (F : Facts) {ψ} (s : particles.IsState ψ) : LB≤ particles.energy ψ := by
 obtain ⟨h,n,p⟩ := st s
 --> h : Tst ψ;  n : HI (fun x => ψ x ^ 2) 1
 --> p : HI (fun x => Pot (fun x => 1 / x) (fun x => 1 / x) x * ψ x ^ 2) (particles.energy ψ - 1 / 2 * ∑ i, ∫ (x : X), Ki i ψ x)
 have R (i : Fin 20) : ∃ a ≤ ∫ x, Ki i ψ x, HI (fun x : X => (∑ A ∈ range 5, qq A (‖x i-PP A‖^2))*ψ x^2) a :=
  h.rad i (range 5) (fun A x => x i-PP A) (by fun_prop) (by intros; simp [ev]; abel) ff fg
  (fun A s _ => HasDerivAt.fun_sum fun k _ => ((hinge _).comp s ((hasDerivAt_id' s).const_sub (rr k^2))).const_mul (aa A k)) (by unfold fg; fun_prop) (fun x A a B b e => by
   --> i : Fin 20;  x : X;  A : ℕ;  a : A ∈ range 5;  B : ℕ;  b : B ∈ range 5;  e : B ≠ A
   --> ⊢ ff A (‖x i - PP A‖ ^ 2) = 0 ∨ ff B (‖x i - PP B‖ ^ 2) = 0
   rw [mem_range] at a b
   --> a : A < 5;  b : B < 5
   have := (F.2.2.2.2.2.1 A a B b).resolve_left e.symm
   --> this : RR A + RR B ≤ dd A B
   rcases le_total (RR A) ‖x i-PP A‖ with l|l
   --> l : RR A ≤ ‖x i - PP A‖
   exacts [.inl (fz F a l),.inr (fz F b (by linarith [geo (x i) A B]))])
 choose a al ai using R
 --> a : Fin 20 → ℝ;  al : ∀ (i : Fin 20), a i ≤ ∫ (x : X), Ki i ψ x
 --> ai : ∀ (i : Fin 20), HI (fun x => (∑ A ∈ range 5, qq A (‖x i - PP A‖ ^ 2)) * ψ x ^ 2) (a i)
 have q := (n.mul LB).le (p.add (HI.sum univ fun i _ => ((ai i).mul 0.4998).add ((HI.sum (range 5) fun A _ => HI.of (h.h1 i A).2.1).mul 0.00001))) (by
  --> ⊢ ∀ᵐ (x : Fin 20 → Space), LB * ψ x ^ 2 ≤ Pot (fun x => 1 / x) (fun x => 1 / x) x * ψ x ^ 2 + ∑ i, (0.4998 * ((∑ A ∈ range 5, qq A (‖x i - PP A‖ ^ 2)) * ψ x ^ 2) + 1e-5 * ∑ i_1 ∈ range 5, 1 / ‖x i - PP i_1‖ ^ 2 * ψ x ^ 2)
  filter_upwards [ae1,ae2] with x u v
  --> x : Fin 20 → Space;  u : ∀ (i : Fin 20) (A : ℕ), 0 < ‖x i - PP A‖
  --> v : ∀ (i j : Fin 20), j < i → 0 < ‖x i - x j‖
  simp only [← sum_mul,← mul_assoc,← add_mul]; refine mul_le_mul_of_nonneg_right ?_ (sq_nonneg _)
  --> ⊢ LB ≤ … + ∑ i, (0.4998 * ∑ A ∈ range 5, qq A (‖x i - PP A‖ ^ 2) + 1e-5 * ∑ i_1 ∈ range 5, 1 / ‖x i - PP i_1‖ ^ 2)
  have b := sum_le_sum (s:=univ) fun i _ => one F (x i) (u i)
  --> b : ∑ i, EE ≤ ∑ i, ∑ A ∈ range 5, el A ‖x i - PP A‖
  have c := sum_le_sum (s:=univ) fun i _ => sum_le_sum fun j l => (Gb F (v i j (mem_Iio.1 l))).1
  --> c : ∑ i, ∑ i_1 < i, GG ‖x i - x i_1‖ ≤ ∑ i, ∑ i_1 < i, 1 / ‖x i - x i_1‖
  simp only [el,Pot,LB,sum_add_distrib,sum_sub_distrib,← mul_sum,sum_const,card_univ,Fintype.card_fin,nsmul_eq_mul,Nat.cast_ofNat] at b ⊢
  --> b : 20 * EE ≤ 0.4998 * ∑ i, ∑ i_1 ∈ range 5, qq i_1 (‖x i - PP i_1‖ ^ 2) + ∑ x_1, ∑ x_2 ∈ range 5, HH x_2 ‖x x_1 - PP x_2‖ + (1e-5 * ∑ i, ∑ i_1 ∈ range 5, 1 / ‖x i - PP i_1‖ ^ 2 - ∑ x_1, ∑ x_2 ∈ range 5, ZZ x_2 * (1 / ‖x x_1 - PP x_2‖))
  --> ⊢ 20 * EE - (∑ l ∈ range 100, cc l * sg l) / 2 + NR ≤ ∑ x_1, ∑ x_2 < x_1, 1 / ‖x x_1 - x x_2‖ - ∑ x_1, ∑ x_2 ∈ range 5, ZZ x_2 * (1 / ‖x x_1 - PP x_2‖) + NR + (0.4998 * ∑ i, … + 1e-5 * ∑ i, …)
  linarith [ons F x])
 --> q : LB * 1 ≤ (particles.energy ψ - 1 / 2 * ∑ i, ∫ (x : X), Ki i ψ x) + ∑ i, (0.4998 * a i + 1e-5 * ∑ i_1 ∈ range 5, ∫ (x : X), 1 / ‖x i - PP i_1‖ ^ 2 * ψ x ^ 2)
 rw [mul_one] at q; refine q.trans ?_
 --> q : LB ≤ (particles.energy ψ - 1 / 2 * ∑ i, ∫ (x : X), Ki i ψ x) + ∑ i, (0.4998 * a i + 1e-5 * ∑ i_1 ∈ range 5, ∫ (x : X), 1 / ‖x i - PP i_1‖ ^ 2 * ψ x ^ 2)
 --> ⊢ (particles.energy ψ - 1 / 2 * ∑ i, ∫ (x : X), Ki i ψ x) + ∑ i, (0.4998 * a i + 1e-5 * ∑ i_1 ∈ range 5, ∫ (x : X), 1 / ‖x i - PP i_1‖ ^ 2 * ψ x ^ 2) ≤ particles.energy ψ
 rw [sub_add,sub_le_self_iff,sub_nonneg,mul_sum]; refine sum_le_sum fun i _ => ?_
 --> i : Fin 20;  x✝ : i ∈ univ  ⊢ 0.4998 * a i + … ≤ 1 / 2 * ∫ (x : X), Ki i ψ x
 have := sum_le_sum (s:=range 5) fun A _ => (h.h1 i A).2.2
 --> this : ∑ i_1 ∈ range 5, ∫ (x : X), 1 / ‖x i - PP i_1‖ ^ 2 * ψ x ^ 2 ≤ ∑ i_1 ∈ range 5, 4 * ∫ (x : X), Ki i ψ x
 simp only [sum_const,card_range,nsmul_eq_mul,Nat.cast_ofNat] at this
 --> this : ∑ i_1 ∈ range 5, ∫ (x : X), 1 / ‖x i - PP i_1‖ ^ 2 * ψ x ^ 2 ≤ 5 * (4 * ∫ (x : X), Ki i ψ x)
 linarith [al i]
def cut (n : ℕ) (t : ℝ) := ∫ u in (0:ℝ)..t, Real.smoothTransition (n*u-1)
lemma cutd (n t) : HasDerivAt (cut n) (Real.smoothTransition (n*t-1)) t :=
 (Continuous.integral_hasStrictDerivAt (f:=fun u => Real.smoothTransition (n*u-1)) (by fun_prop) 0 t).hasDerivAt
lemma cuts (n) : ContDiff ℝ (⊤:ℕ∞) (cut n) := contDiff_infty_iff_deriv.2 ⟨fun t => (cutd n t).differentiableAt,by
 rw [funext fun t => (cutd n t).deriv]; exact Real.smoothTransition.contDiff.comp (by fun_prop)⟩
lemma stb (t) : ‖Real.smoothTransition t‖≤1 := by rw [Real.norm_of_nonneg (Real.smoothTransition.nonneg _)]; exact Real.smoothTransition.le_one _
lemma cutb (n t) : cut n t^2≤ t^2 := sq_le_sq.2 (by simpa [cut] using intervalIntegral.norm_integral_le_of_norm_le_const (a:=0) (b:=t) fun u _ => stb (n*u-1))
lemma cutl {t : ℝ} (p : 0≤ t) : Tendsto (cut · t) atTop (𝓝 t) := by
 have := intervalIntegral.tendsto_integral_filter_of_dominated_convergence (μ:=volume) (a:=0) (b:=t) (l:=atTop) (F:=fun (n:ℕ) u => Real.smoothTransition (n*u-1)) (f:=fun _ => 1) (fun _ => 1) (.of_forall fun n => Continuous.aestronglyMeasurable (by fun_prop)) (.of_forall fun n => .of_forall fun _ _ => stb _) (by simp) (.of_forall fun u m => by
  --> u : ℝ;  m : u ∈ Set.uIoc 0 t  ⊢ Tendsto (fun n => (↑n * u - 1).smoothTransition) atTop (𝓝 1)
  rw [Set.uIoc_of_le p] at m
  --> m : u ∈ Set.Ioc 0 t
  refine tendsto_const_nhds.congr' ?_
  --> ⊢ (fun x => 1) =ᶠ[atTop] fun n => (↑n * u - 1).smoothTransition
  filter_upwards [(tendsto_natCast_atTop_atTop.atTop_mul_const m.1).eventually_ge_atTop 2] with n h
  --> n : ℕ;  h : 2 ≤ ↑n * u  ⊢ 1 = (↑n * u - 1).smoothTransition
  exact (Real.smoothTransition.one_of_one_le (by linarith)).symm)
 --> this : Tendsto (fun n => ∫ (x : ℝ) in 0..t, (↑n * x - 1).smoothTransition) atTop (𝓝 (∫ (x : ℝ) in 0..t, 1))
 simpa [cut] using this
lemma cutz (n : ℕ) {t : ℝ} (p : 0≤ t) (h : n*t≤1) : cut n t=0 := by
 unfold cut; rw [intervalIntegral.integral_congr (g:=fun _ => 0)]; /-> ⊢ ∫ (x : ℝ) in 0..t, 0 = 0 -/ simp
 --> ⊢ Set.EqOn (fun u => (↑n * u - 1).smoothTransition) (fun x => 0) (Set.uIcc 0 t)
 intro u m; rw [Set.uIcc_of_le p] at m
 --> u : ℝ;  m : u ∈ Set.Icc 0 t  ⊢ (fun u => (↑n * u - 1).smoothTransition) u = (fun x => 0) u
 exact Real.smoothTransition.zero_of_nonpos (by nlinarith [m.2,n.cast_nonneg (α:=ℝ)])
lemma mix {ι} [Fintype ι] [Nonempty ι] (f : ι → X → ℝ) (s : ∀ a, ContDiff ℝ (⊤:ℕ∞) (f a)) (p : ∀ a x, 0<f a x) (z : ∀ a, Tendsto (f a) (cocompact X) (𝓝 0))
 (U : X → ℝ) (c : Continuous U) (T V : ℝ) (k : ∀ a, HI (KK (f a)) T) (v : ∀ a, HI (fun x => U x*f a x^2) V) (neg : 0.50032*T+V<0) :
 ∃ ψ, Tst ψ ∧ (∀ x y, ∑ a, f a x^2=∑ a, f a y^2 → ψ x=ψ y) ∧ 0.50032*(∑ i, ∫ x, Ki i ψ x)+∫ x, U x*ψ x^2<0 := by
 let S x := ∑ a, f a x^2
 have Sp x : 0<S x := sum_pos (fun a _ => pow_pos (p a x) 2) univ_nonempty
 let ψ n x := cut n √(S x)
 have t n : Tst (ψ n) := by
  refine ⟨(cuts n).comp ((ContDiff.sum fun a _ => (s a).pow 2).sqrt fun x => (Sp x).ne'),?_⟩
  --> ⊢ HasCompactSupport (ψ n)
  rw [hasCompactSupport_iff_eventuallyEq,coclosedCompact_eq_cocompact]
  --> ⊢ ψ n =ᶠ[cocompact X] 0
  filter_upwards [((tendsto_finset_sum univ fun a _ => (z a).pow 2).sqrt.const_mul (n:ℝ)).eventually (eventually_le_nhds (b:=1) (by simp))] with x h
  --> x : X;  h : ↑n * √(∑ c, f c x ^ 2) ≤ 1  ⊢ ψ n x = 0 x
  exact cutz n (Real.sqrt_nonneg _) h
 have I : HI (fun x => U x*√(S x)^2) _ := (HI.sum univ fun a _ => v a).cg (fun x => by rw [Real.sq_sqrt (Sp x).le,mul_sum]) rfl
 --> I : HI (fun x => U x * √(S x) ^ 2) (∑ i, V)
 have L := tendsto_integral_of_dominated_convergence (F:=fun n x => U x*ψ n x^2) _ (fun n => ((t n).i c).1) I.1.norm (fun n => .of_forall fun x => by
  --> n : ℕ;  x : X  ⊢ ‖U x * ψ n x ^ 2‖ ≤ ‖U x * √(S x) ^ 2‖
  simp only [norm_mul,Real.norm_of_nonneg (sq_nonneg _)]; exact mul_le_mul_of_nonneg_left (cutb ..) (norm_nonneg _)) (.of_forall fun x => ((cutl (Real.sqrt_nonneg (S x))).pow 2).const_mul (U x))
 --> L : Tendsto (fun n => ∫ (a : X), U a * ψ n a ^ 2) atTop (𝓝 (∫ (a : X), U a * √(S a) ^ 2))
 rw [I.2] at L
 --> L : Tendsto (fun n => ∫ (a : X), U a * ψ n a ^ 2) atTop (𝓝 (∑ i, V))
 obtain ⟨n,h⟩ := ((L.const_add (0.50032*∑ _a : ι, T)).eventually (eventually_lt_nhds (b:=0) (by rw [mul_sum,← sum_add_distrib]; exact sum_neg (fun _ _ => neg) univ_nonempty))).exists
 --> n : ℕ;  h : 0.50032 * ∑ _a, T + ∫ (a : X), U a * ψ n a ^ 2 < 0
 refine ⟨ψ n,t n,fun x y e => by simp only [ψ,S,e],?_⟩
 --> ⊢ (0.50032 * ∑ i, ∫ (x : X), Ki i (ψ n) x) + ∫ (x : X), U x * ψ n x ^ 2 < 0
 have := (HI.sum univ fun i _ => (t n).k i).le (HI.sum univ fun a _ => k a) (.of_forall fun x => by
  --> x : X  ⊢ ∑ i, Ki i (ψ n) x ≤ ∑ i, KK (f i) x
  unfold KK; rw [sum_comm]; refine sum_le_sum fun i _ => ?_
  --> i : Fin 20;  x✝ : i ∈ univ  ⊢ Ki i (ψ n) x ≤ ∑ x_1, Ki i (f x_1) x
  unfold Ki; rw [sum_comm]; refine sum_le_sum fun j _ => ?_
  --> j : Fin 3;  x✝ : j ∈ univ
  --> ⊢ (fderiv ℝ (ψ n) x) (ev i j) ^ 2 ≤ ∑ x_1, (fderiv ℝ (f x_1) x) (ev i j) ^ 2
  have d : HasFDerivAt (ψ n) _ x := (cutd n _).comp_hasFDerivAt x ((HasFDerivAt.fun_sum (u:=univ) fun a _ => ((s a).differentiable (by simp) x).hasFDerivAt.pow 2).sqrt (Sp x).ne')
  --> d : HasFDerivAt (ψ n) ((↑n * √(S x) - 1).smoothTransition • (1 / (2 * √(∑ i, f i x ^ 2))) • ∑ i, (2 • f i x ^ (2 - 1)) • fderiv ℝ (f i) x) x
  have e : fderiv ℝ (ψ n) x (ev i j)=Real.smoothTransition (n*√(S x)-1)*((∑ a, f a x*fderiv ℝ (f a) x (ev i j))/√(S x)) := by
   rw [d.fderiv]; simp [mul_assoc,← mul_sum,S,-mul_eq_mul_left_iff]; /-> ⊢ (↑n * √(∑ a, f a x ^ 2) - 1).smoothTransition * ((√(∑ i, f i x ^ 2))⁻¹ * ∑ i_1, f i_1 x * (fderiv ℝ (f i_1) x) (ev i j)) = (↑n * √(∑ a, f a x ^ 2) - 1).smoothTransition * (… / √(∑ a, f a x ^ 2)) -/ ring
  rw [e,mul_pow]; refine (mul_le_of_le_one_left (sq_nonneg _) ((sq_le_one_iff_abs_le_one _).2 (stb _))).trans ?_
  --> ⊢ ((∑ a, f a x * (fderiv ℝ (f a) x) (ev i j)) / √(S x)) ^ 2 ≤ ∑ x_1, (fderiv ℝ (f x_1) x) (ev i j) ^ 2
  rw [div_pow,Real.sq_sqrt (Sp x).le,div_le_iff₀' (Sp x)]; /-> ⊢ (∑ a, f a x * (fderiv ℝ (f a) x) (ev i j)) ^ 2 ≤ S x * ∑ x_1, (fderiv ℝ (f x_1) x) (ev i j) ^ 2 -/ exact sum_mul_sq_le_sq_mul_sq ..)
 --> this : ∑ i, ∫ (x : X), Ki i (ψ n) x ≤ ∑ i, T
 linarith
def GU (r : ℝ) := 1.00006*GG r+0.00021
lemma Uc : Continuous (Pot GU GG) := by unfold Pot GU GG; /-> ⊢ Continuous fun x => ∑ i, (∑ j < i, (1.00006 * ∑ l ∈ range 100, cc l * k0 l * Real.exp (-ta l * ‖x i - x j‖ ^ 2) + 21e-5) - ∑ A ∈ range 5, ZZ A * ∑ l ∈ range 100, cc l * k0 l * Real.exp (-ta l * ‖x i - PP A‖ ^ 2)) + NR -/ fun_prop
def pm (σ : Equiv.Perm (Fin 20)) : X ≃L[ℝ] X := (LinearEquiv.funCongrLeft ℝ Space σ).toContinuousLinearEquiv
lemma pma (σ x i) : pm σ x i=x (σ i) := rfl
lemma HI.perm {f : X → ℝ} {a} (h : HI f a) (σ) : HI (fun x => f (pm σ x)) a := by
 have m := (volume_measurePreserving_piCongrLeft (fun _ : Fin 20 => Space) σ).symm
 --> m : MeasurePreserving (⇑(MeasurableEquiv.piCongrLeft (fun x => Space) σ).symm) volume volume
 exact ⟨m.integrable_comp_of_integrable h.1,(m.integral_comp' f).trans h.2⟩
lemma Us (u v σ x) : Pot u v (pm σ x)=Pot u v x := by
 have a := tri (fun i j => u ‖x i-x j‖) fun i j => by rw [norm_sub_rev]
 --> a : ∑ i, ∑ j, u ‖x i - x j‖ = 2 * ∑ i, ∑ j < i, u ‖x i - x j‖ + ∑ i, u ‖x i - x i‖
 have b := tri (fun i j => u ‖x (σ i)-x (σ j)‖) fun i j => by rw [norm_sub_rev]
 --> b : ∑ i, ∑ j, u ‖x (σ i) - x (σ j)‖ = 2 * ∑ i, ∑ j < i, u ‖x (σ i) - x (σ j)‖ + ∑ i, u ‖x (σ i) - x (σ i)‖
 have c : ∑ i, ∑ j, u ‖x (σ i)-x (σ j)‖=∑ i, ∑ j, u ‖x i-x j‖ := Fintype.sum_equiv σ _ _ fun i => Fintype.sum_equiv σ _ _ fun j => rfl
 have d := Equiv.sum_comp σ fun i => ∑ A ∈ range 5, ZZ A*v ‖x i-PP A‖
 --> d : ∑ i, ∑ A ∈ range 5, ZZ A * v ‖x (σ i) - PP A‖ = ∑ i, ∑ A ∈ range 5, ZZ A * v ‖x i - PP A‖
 simp only [Pot,pma,sum_sub_distrib,sub_self] at *; /-> a : ∑ i, ∑ j, u ‖x i - x j‖ = 2 * ∑ i, ∑ j < i, u ‖x i - x j‖ + ∑ x, u ‖0‖;  b : ∑ i, ∑ j, u ‖x (σ i) - x (σ j)‖ = 2 * ∑ i, ∑ j < i, u ‖x (σ i) - x (σ j)‖ + ∑ x, u ‖0‖  ⊢ ∑ x_1, ∑ j < x_1, u ‖x (σ x_1) - x (σ j)‖ - ∑ x_1, ∑ A ∈ range 5, ZZ A * v ‖x (σ x_1) - PP A‖ + NR = ∑ x_1, ∑ j < x_1, u ‖x x_1 - x j‖ - ∑ x_1, ∑ A ∈ range 5, ZZ A * v ‖x x_1 - PP A‖ + NR -/ linarith
lemma Ks (f : X → ℝ) (σ x) : KK f (pm σ x)=KK (f ∘ pm σ) x := by
 refine Fintype.sum_equiv σ _ _ fun i => sum_congr rfl fun k _ => ?_
 --> i : Fin 20;  k : Fin 3;  x✝ : k ∈ univ
 --> ⊢ (fderiv ℝ f ((pm σ) x)) (ev i k) ^ 2 = (fderiv ℝ (f ∘ ⇑(pm σ)) x) (ev (σ i) k) ^ 2
 have : pm σ (ev (σ i) k)=ev i k := by funext j; /-> j : Fin 20  ⊢ (pm σ) (ev (σ i) k) j = ev i k j -/ simp [pma,ev,Pi.single_apply]
 rw [(pm σ).comp_right_fderiv]; /-> ⊢ (fderiv ℝ f ((pm σ) x)) (ev i k) ^ 2 = (fderiv ℝ f ((pm σ) x) ∘SL ↑(pm σ)) (ev (σ i) k) ^ 2 -/ simp [this]
lemma eup (F : Facts) {ψ} (s : particles.IsState ψ) (B : ℝ) : particles.energy ψ-B≤0.50032*(∑ i, ∫ x, Ki i ψ x)+∫ x, (Pot GU GG x-B)*ψ x^2 := by
 obtain ⟨h,n,p⟩ := st s
 --> h : Tst ψ;  n : HI (fun x => ψ x ^ 2) 1
 --> p : HI (fun x => Pot (fun x => 1 / x) (fun x => 1 / x) x * ψ x ^ 2) (particles.energy ψ - 1 / 2 * ∑ i, ∫ (x : X), Ki i ψ x)
 have q := p.le (((HI.of (h.i (V:=fun x => Pot GU GG x-B) (Uc.sub continuous_const))).add (n.mul B)).add ((HI.sum univ fun i _ => HI.sum _ fun j l => HI.of (h.h2 i j l).2.1).mul 0.000004)) (by
  --> ⊢ ∀ᵐ (x : X), Pot (fun x => 1 / x) (fun x => 1 / x) x * ψ x ^ 2 ≤ (Pot GU GG x - B) * ψ x ^ 2 + B * ψ x ^ 2 + 4e-6 * ∑ i, ∑ i_1 < i, 1 / ‖x i - x i_1‖ ^ 2 * ψ x ^ 2
  filter_upwards [ae1,ae2] with x u v
  --> x : X;  u : ∀ (i : Fin 20) (A : ℕ), 0 < ‖x i - PP A‖;  v : ∀ (i j : Fin 20), j < i → 0 < ‖x i - x j‖
  simp only [← sum_mul,← mul_assoc,← add_mul]; refine mul_le_mul_of_nonneg_right ?_ (sq_nonneg _)
  --> ⊢ Pot (fun x => 1 / x) (fun x => 1 / x) x ≤ Pot GU GG x - B + B + 4e-6 * ∑ i, ∑ i_1 < i, 1 / ‖x i - x i_1‖ ^ 2
  have b := sum_le_sum (s:=univ) fun i _ => sum_le_sum (s:=range 5) fun A _ => mul_le_mul_of_nonneg_left (Gb F (u i A)).1 (Zp A).1
  --> b : ∑ i, ∑ i_1 ∈ range 5, ZZ i_1 * GG ‖x i - PP i_1‖ ≤ ∑ i, ∑ i_1 ∈ range 5, ZZ i_1 * (1 / ‖x i - PP i_1‖)
  have c := sum_le_sum (s:=univ) fun i _ => sum_le_sum fun j l => (Gb F (v i j (mem_Iio.1 l))).2
  --> c : ∑ i, ∑ i_1 < i, 1 / ‖x i - x i_1‖ ≤ ∑ i, ∑ i_1 < i, (1.00006 * GG ‖x i - x i_1‖ + 21e-5 + 4e-6 / ‖x i - x i_1‖ ^ 2)
  simp only [Pot,GU,div_eq_mul_one_div (0.000004:ℝ),sum_add_distrib,sum_sub_distrib,← mul_sum] at c ⊢
  --> c : ∑ i, ∑ i_1 < i, 1 / ‖x i - x i_1‖ ≤ 1.00006 * ∑ i, ∑ i_1 < i, GG ‖x i - x i_1‖ + ∑ x, ∑ x < x, 21e-5 + 4e-6 * ∑ i, ∑ i_1 < i, 1 / ‖x i - x i_1‖ ^ 2
  --> ⊢ ∑ x_1, ∑ x_2 < x_1, 1 / ‖x x_1 - x x_2‖ - ∑ x_1, ∑ x_2 ∈ range 5, ZZ x_2 * (1 / ‖x x_1 - PP x_2‖) + NR ≤ 1.00006 * ∑ i, ∑ i_1 < i, GG ‖x i - x i_1‖ + ∑ x, ∑ x < x, 21e-5 - ∑ x_1, ∑ A ∈ range 5, ZZ A * GG ‖x x_1 - PP A‖ + NR - B + B + …
  linarith)
 --> q : particles.energy ψ - 1 / 2 * ∑ i, ∫ (x : X), Ki i ψ x ≤ (∫ (x : X), (Pot GU GG x - B) * ψ x ^ 2) + B * 1 + 4e-6 * ∑ i, ∑ i_1 < i, ∫ (x : X), 1 / ‖x i - x i_1‖ ^ 2 * ψ x ^ 2
 have : ∑ i, ∑ j ∈ Iio i, ∫ x : X, 1/‖x i-x j‖^2*ψ x^2≤80*∑ i, ∫ x, Ki i ψ x := by
  rw [mul_sum]; refine sum_le_sum fun i _ => (sum_le_sum fun j l => (h.h2 i j l).2.2).trans ((sum_le_univ_sum_of_nonneg fun _ => by unfold Ki; positivity).trans ?_)
  --> i : Fin 20;  x✝ : i ∈ univ  ⊢ ∑ x, 4 * ∫ (x : X), Ki i ψ x ≤ 80 * ∫ (x : X), Ki i ψ x
  simp; /-> ⊢ 20 * (4 * ∫ (x : X), Ki i ψ x) ≤ 80 * ∫ (x : X), Ki i ψ x -/ linarith
 linarith
lemma trial (F : Facts) (f : X → ℝ) (s : ContDiff ℝ (⊤:ℕ∞) f) (p : ∀ x, 0<f x) (z : Tendsto f (cocompact X) (𝓝 0)) {T V B : ℝ}
 (n : HI (fun x => f x^2) 1) (k : HI (KK f) T) (v : HI (fun x => Pot GU GG x*f x^2) V) (l : 0.50032*T+V<B) : ∃ ψ, particles.IsState ψ ∧ particles.energy ψ<B := by
 obtain ⟨inst⟩ := nonempty_fintype (Equiv.Perm (Fin 20))
 --> inst : Fintype (Equiv.Perm (Fin 20))
 obtain ⟨ψ,t,sy,e⟩ := mix (fun σ => f ∘ pm σ) (fun σ => s.comp (pm σ).contDiff) (fun _ _ => p _) (fun σ => z.comp (pm σ).toHomeomorph.isClosedEmbedding.tendsto_cocompact) (fun x => Pot GU GG x-B) (Uc.sub continuous_const) T (V-B*1) (fun σ => (k.perm σ).cg (Ks f σ) rfl) (fun σ => ((v.sub (n.mul B)).perm σ).cg (fun x => by simp only [Us,sub_mul,Function.comp]) rfl) (by linarith)
 --> ψ : X → ℝ;  t : Tst ψ
 --> sy : ∀ (x y : X), ∑ a, (f ∘ ⇑(pm a)) x ^ 2 = ∑ a, (f ∘ ⇑(pm a)) y ^ 2 → ψ x = ψ y
 --> e : (0.50032 * ∑ i, ∫ (x : X), Ki i ψ x) + ∫ (x : X), (Pot GU GG x - B) * ψ x ^ 2 < 0
 have N : 0<∫ x, ψ x^2 := by
  refine lt_of_le_of_ne (by positivity) fun h => ?_
  --> h : 0 = ∫ (x : X), ψ x ^ 2  ⊢ False
  have a := (integral_eq_zero_iff_of_nonneg (fun x => sq_nonneg (ψ x)) (by simpa using t.i (continuous_const (y:=1)))).1 h.symm
  --> a : (fun x => ψ x ^ 2) =ᵐ[volume] 0
  have b := Measure.eq_of_ae_eq a (t.s.continuous.pow 2) continuous_const
  --> b : (fun x => ψ x ^ 2) = 0
  have : ψ=fun _ => 0 := funext fun x => by simpa using congrFun b x
  --> this : ψ = fun x => 0
  simp [this,Ki] at e
 obtain ⟨c,hc⟩ : ∃ c : ℝ, c^2=(∫ x, ψ x^2)⁻¹ := ⟨_,Real.sq_sqrt (by positivity)⟩
 have S : particles.IsState fun x => c*ψ x := by
  refine ⟨contDiff_const.mul t.s,t.c.mul_left,fun i j _ _ x => ?_,by simp only [mul_pow,integral_const_mul,hc,inv_mul_cancel₀ N.ne']⟩
  --> i j : Fin 20;  x✝¹ : i ≠ j
  --> x✝ : ![0, 0, 0, 0, 0, 0, 0, 0, 0, 0, 0, 0, 0, 0, 0, 0, 0, 0, 0, 0] i = ![0, 0, 0, 0, 0, 0, 0, 0, 0, 0, 0, 0, 0, 0, 0, 0, 0, 0, 0, 0] j
  --> x : Fin 20 → Space
  --> ⊢ (fun x => c * ψ x) (x ∘ ⇑(Equiv.swap i j)) = if ![0, 0, 0, 0, 0, 0, 0, 0, 0, 0, 0, 0, 0, 0, 0, 0, 0, 0, 0, 0] i ∈ [0] then (fun x => c * ψ x) x else -(fun x => c * ψ x) x
  rw [if_pos (by clear * -; revert i; /-> ⊢ ∀ (i : Fin 20), ![0, 0, 0, 0, 0, 0, 0, 0, 0, 0, 0, 0, 0, 0, 0, 0, 0, 0, 0, 0] i ∈ [0] -/ decide)]
  --> ⊢ (fun x => c * ψ x) (x ∘ ⇑(Equiv.swap i j)) = (fun x => c * ψ x) x
  exact congrArg (c*·) (sy _ _ (Fintype.sum_equiv (Equiv.mulLeft (Equiv.swap i j)) _ _ fun σ => rfl))
 refine ⟨_,S,?_⟩
 --> ⊢ (particles.energy fun x => c * ψ x) < B
 have a i x : Ki i (fun x => c*ψ x) x=c^2*Ki i ψ x := by simp [Ki,fderiv_const_mul (t.s.differentiable (by simp) x),mul_pow,mul_sum]
 have b := eup F S B
 --> b : (particles.energy fun x => c * ψ x) - B ≤ (0.50032 * ∑ i, ∫ (x : X), Ki i (fun x => c * ψ x) x) + ∫ (x : X), (Pot GU GG x - B) * (c * ψ x) ^ 2
 simp only [a,mul_pow,mul_left_comm _ (c^2),integral_const_mul,← mul_sum] at b
 --> b : … ≤ c ^ 2 * (0.50032 * ∑ i, ∫ (a : X), Ki i ψ a) + c ^ 2 * ∫ (a : X), (Pot GU GG a - B) * ψ a ^ 2
 have := mul_neg_of_pos_of_neg (show 0<c^2 by rw [hc]; positivity) e
 --> this : c ^ 2 * ((0.50032 * ∑ i, ∫ (x : X), Ki i ψ x) + ∫ (x : X), (Pot GU GG x - B) * ψ x ^ 2) < 0
 linarith
def orb (i : ℕ) (y : Space) := ∑ m ∈ range 9, cn i m*ga (ex i m) (y-PP (ce i))
def od (i : ℕ) (y : Space) := ∑ m ∈ range 9, -2*cn i m*ex i m*ga (ex i m) (y-PP (ce i))
def tf (x : X) := ∏ i : Fin 20, orb i (x i)
lemma gadd (a b y) : ga (a+b) y=ga a y*ga b y := by simp only [ga,← Real.exp_add]; congr 1; ring
lemma os (i) : ContDiff ℝ (⊤:ℕ∞) (orb i) := ContDiff.sum fun _ _ => contDiff_const.mul (contDiff_const.mul ((contDiff_id.sub contDiff_const).norm_sq ℝ)).exp
lemma ts : ContDiff ℝ (⊤:ℕ∞) tf := contDiff_prod fun i _ => (os i).comp (contDiff_apply ℝ Space i)
lemma oder (i y k) : HasDerivAt (fun t : ℝ => orb i (y+t • ee k)) (od i y*(y-PP (ce i)) k) 0 := by
 unfold od; rw [sum_mul]; refine HasDerivAt.fun_sum fun m _ => ?_
 --> m : ℕ;  x✝ : m ∈ range 9
 --> ⊢ HasDerivAt (fun t => cn i m * ga (ex i m) (y + t • ee k - PP (ce i))) (-2 * cn i m * ex i m * ga (ex i m) (y - PP (ce i)) * (y - PP (ce i)).ofLp k) 0
 refine ((((((hasDerivAt_id' (0:ℝ)).smul_const (ee k)).const_add y).sub_const (PP (ce i))).norm_sq.const_mul (-ex i m)).exp.const_mul (cn i m)).congr_deriv ?_
 --> ⊢ cn i m * (Real.exp (-ex i m * ‖y + 0 • ee k - PP (ce i)‖ ^ 2) * (-ex i m * (2 * inner ℝ (y + 0 • ee k - PP (ce i)) (1 • ee k)))) = … * (y - PP (ce i)).ofLp k
 simp [ga,EuclideanSpace.inner_single_right]; /-> ⊢ cn i m * (Real.exp (-(ex i m * ‖y - PP (ce i)‖ ^ 2)) * (ex i m * (2 * (y.ofLp k - (PP (ce i)).ofLp k)))) = 2 * cn i m * ex i m * Real.exp (-(ex i m * ‖y - PP (ce i)‖ ^ 2)) * (y.ofLp k - (PP (ce i)).ofLp k) -/ ring
lemma sqs (s : Finset ℕ) (f : ℕ → ℝ) (c : ℝ) : c*(∑ m ∈ s, f m)^2=∑ m ∈ s, ∑ n ∈ s, c*(f m*f n) := by rw [sq,sum_mul_sum]; /-> ⊢ c * ∑ i ∈ s, ∑ j ∈ s, f i * f j = ∑ m ∈ s, ∑ n ∈ s, c * (f m * f n) -/ simp only [mul_sum]
def mu (i : Fin 20) : Measure Space := volume.withDensity fun y => .ofReal (orb i y^2)
lemma wd {α} [MeasureSpace α] {w : α → ℝ} (m : Measurable w) (f : α → ℝ) (a) : HI (fun x => f x*w x^2) a ↔ Integrable f (volume.withDensity fun x => .ofReal (w x^2)) ∧ ∫ x, f x ∂(volume.withDensity fun x => .ofReal (w x^2))=a := by
 rw [integrable_withDensity_iff (by fun_prop) (.of_forall fun _ => ENNReal.ofReal_lt_top),integral_withDensity_eq_integral_toReal_smul (by fun_prop) (.of_forall fun _ => ENNReal.ofReal_lt_top)]
 --> ⊢ HI (fun x => f x * w x ^ 2) a ↔ Integrable (fun x => f x * (ENNReal.ofReal (w x ^ 2)).toReal) volume ∧ ∫ (x : α), (ENNReal.ofReal (w x ^ 2)).toReal • f x = a
 simp only [HI,ENNReal.toReal_ofReal (sq_nonneg _),smul_eq_mul,mul_comm]
section
variable (F : Facts)
include F
lemma xp (i : Fin 20) {m} (h : m ∈ range 9) : 0<ex i m ∧ 0≤ cn i m := (F.2.2.2.2.2.2.2.2.2.1 i i.2).2 m (mem_range.1 h)
lemma on (i : Fin 20) : HI (fun y => 1*orb i y^2) 1 := by
 refine (HI.sum _ fun m a => HI.sum _ fun n b => (g1 (add_pos (xp F i a).1 (xp F i b).1) (PP (ce i))).mul (cn i m*cn i n)).cg (fun y => ?_) ?_
 --> y : Space
 --> ⊢ ∑ i_1 ∈ range 9, ∑ i_2 ∈ range 9, cn (↑i) i_1 * cn (↑i) i_2 * ga (ex (↑i) i_1 + ex (↑i) i_2) (y - PP (ce ↑i)) = 1 * orb (↑i) y ^ 2
 · rw [orb,sqs]; /-> ⊢ … = ∑ m ∈ range 9, ∑ n ∈ range 9, 1 * (cn (↑i) m * ga (ex (↑i) m) (y - PP (ce ↑i)) * (cn (↑i) n * ga (ex (↑i) n) (y - PP (ce ↑i)))) -/ exact sum_congr rfl fun _ _ => sum_congr rfl fun _ _ => by rw [gadd]; /-> x✝³ : ℕ;  x✝² : x✝³ ∈ range 9;  x✝¹ : ℕ;  x✝ : x✝¹ ∈ range 9  ⊢ cn (↑i) x✝³ * cn (↑i) x✝¹ * (ga (ex (↑i) x✝³) (y - PP (ce ↑i)) * ga (ex (↑i) x✝¹) (y - PP (ce ↑i))) = 1 * (cn (↑i) x✝³ * ga (ex (↑i) x✝³) (y - PP (ce ↑i)) * (cn (↑i) x✝¹ * ga (ex (↑i) x✝¹) (y - PP (ce ↑i)))) -/ ring
 --> ⊢ ∑ i_1 ∈ range 9, ∑ i_2 ∈ range 9, cn (↑i) i_1 * cn (↑i) i_2 * CC (ex (↑i) i_1 + ex (↑i) i_2) = 1
 have p := (F.2.2.2.2.2.2.2.2.2.1 i i.2).1
 --> p : 0 < nm ↑i
 simp only [cn,div_mul_div_comm,Real.mul_self_sqrt p.le]
 --> ⊢ ∑ x ∈ range 9, ∑ x_1 ∈ range 9, co (↑i) x * co (↑i) x_1 / nm ↑i * CC (ex (↑i) x + ex (↑i) x_1) = 1
 simp only [div_mul_eq_mul_div,← sum_div]; /-> ⊢ (∑ i_1 ∈ range 9, ∑ i_2 ∈ range 9, co (↑i) i_1 * co (↑i) i_2 * CC (ex (↑i) i_1 + ex (↑i) i_2)) / nm ↑i = 1 -/ exact div_self p.ne'
lemma opos (i : Fin 20) (y) : 0<orb i y := by
 refine sum_pos' (fun m h => mul_nonneg (xp F i h).2 (Real.exp_pos _).le) ?_
 --> ⊢ ∃ i_1 ∈ range 9, 0 < cn (↑i) i_1 * ga (ex (↑i) i_1) (y - PP (ce ↑i))
 by_contra! h
 --> h : ∀ i_1 ∈ range 9, cn (↑i) i_1 * ga (ex (↑i) i_1) (y - PP (ce ↑i)) ≤ 0  ⊢ False
 have e z : orb i z=0 := sum_eq_zero fun m a => by
  --> z : Space;  m : ℕ;  a : m ∈ range 9  ⊢ cn (↑i) m * ga (ex (↑i) m) (z - PP (ce ↑i)) = 0
  rw [le_antisymm (nonpos_of_mul_nonpos_left (h m a) (Real.exp_pos _)) (xp F i a).2,zero_mul]
 simpa [e] using (on F i).2
lemma o1 (i : Fin 20) {t} (p : 0<t) (q) : HI (fun y => ga t (y-q)*orb i y^2) (j1 i t ‖PP (ce i)-q‖) := by
 refine (HI.sum _ fun m a => HI.sum _ fun n b => (g2 (add_pos (xp F i a).1 (xp F i b).1) p (PP (ce i)) q).mul (cn i m*cn i n)).cg (fun y => ?_) rfl
 --> y : Space
 --> ⊢ ∑ i_1 ∈ range 9, ∑ i_2 ∈ range 9, cn (↑i) i_1 * cn (↑i) i_2 * (ga (ex (↑i) i_1 + ex (↑i) i_2) (y - PP (ce ↑i)) * ga t (y - q)) = ga t (y - q) * orb (↑i) y ^ 2
 rw [orb,sqs]; /-> ⊢ … = ∑ m ∈ range 9, ∑ n ∈ range 9, ga t (y - q) * (cn (↑i) m * ga (ex (↑i) m) (y - PP (ce ↑i)) * (cn (↑i) n * ga (ex (↑i) n) (y - PP (ce ↑i)))) -/ exact sum_congr rfl fun _ _ => sum_congr rfl fun _ _ => by rw [gadd]; /-> x✝³ : ℕ;  x✝² : x✝³ ∈ range 9;  x✝¹ : ℕ;  x✝ : x✝¹ ∈ range 9  ⊢ cn (↑i) x✝³ * cn (↑i) x✝¹ * (ga (ex (↑i) x✝³) (y - PP (ce ↑i)) * ga (ex (↑i) x✝¹) (y - PP (ce ↑i)) * ga t (y - q)) = ga t (y - q) * (cn (↑i) x✝³ * ga (ex (↑i) x✝³) (y - PP (ce ↑i)) * (cn (↑i) x✝¹ * ga (ex (↑i) x✝¹) (y - PP (ce ↑i)))) -/ ring
lemma o2 (i j : Fin 20) {t} (p : 0<t) : HI (fun y => j1 j t ‖PP (ce j)-y‖*orb i y^2) (j2 i j t) := by
 refine (HI.sum (range 9) fun m a => HI.sum (range 9) fun n b => (o1 F i (t:=(ex j m+ex j n)*t/(ex j m+ex j n+t)) (by have := (xp F j a).1; have := (xp F j b).1; positivity) (PP (ce j))).mul (cn j m*cn j n*CC (ex j m+ex j n+t))).cg (fun y => ?_) (by simp only [dP,j2])
 --> y : Space
 --> ⊢ ∑ i_1 ∈ range 9, ∑ i_2 ∈ range 9, cn (↑j) i_1 * cn (↑j) i_2 * CC (ex (↑j) i_1 + ex (↑j) i_2 + t) * (ga ((ex (↑j) i_1 + ex (↑j) i_2) * t / (ex (↑j) i_1 + ex (↑j) i_2 + t)) (y - PP (ce ↑j)) * orb (↑i) y ^ 2) = …
 simp only [j1,sum_mul,OO,ga,norm_sub_rev y,mul_assoc]
lemma ok (i : Fin 20) : ∃ a≤ ki i, HI (fun y => ‖y-PP (ce i)‖^2*od i y^2) a := by
 have H : ∃ g : Space → ℝ, HI g (ki i) ∧ ∀ y, ‖y-PP (ce i)‖^2*od i y^2≤ g y := by
  refine ⟨_,(HI.sum (range 9) fun m a => HI.sum (range 9) fun n b => (((g1 (mul_pos (show (0:ℝ)<0.999999 by norm_num) (add_pos (xp F i a).1 (xp F i b).1)) (PP (ce i))).sub (g1 (add_pos (xp F i a).1 (xp F i b).1) (PP (ce i)))).mul (0.000001*(ex i m+ex i n))⁻¹).mul (4*cn i m*cn i n*ex i m*ex i n)).cg (fun _ => rfl) (by simp only [ki,inv_mul_eq_div]),fun y => ?_⟩
  --> y : Space
  --> ⊢ … ≤ ∑ i_1 ∈ range 9, ∑ i_2 ∈ range 9, 4 * cn (↑i) i_1 * cn (↑i) i_2 * ex (↑i) i_1 * ex (↑i) i_2 * ((1e-6 * (ex (↑i) i_1 + ex (↑i) i_2))⁻¹ * (ga (0.999999 * (ex (↑i) i_1 + ex (↑i) i_2)) (y - PP (ce ↑i)) - ga (ex (↑i) i_1 + ex (↑i) i_2) (y - PP (ce ↑i))))
  rw [od,sqs]; refine sum_le_sum fun m a => sum_le_sum fun n b => ?_
  --> m : ℕ;  a : m ∈ range 9;  n : ℕ;  b : n ∈ range 9
  --> ⊢ ‖y - PP (ce ↑i)‖ ^ 2 * (-2 * cn (↑i) m * ex (↑i) m * ga (ex (↑i) m) (y - PP (ce ↑i)) * (-2 * cn (↑i) n * ex (↑i) n * ga (ex (↑i) n) (y - PP (ce ↑i)))) ≤ 4 * cn (↑i) m * cn (↑i) n * ex (↑i) m * ex (↑i) n * ((1e-6 * (ex (↑i) m + ex (↑i) n))⁻¹ * (ga (0.999999 * (ex (↑i) m + ex (↑i) n)) (y - PP (ce ↑i)) - ga (ex (↑i) m + ex (↑i) n) (y - PP (ce ↑i))))
  obtain ⟨_,_⟩ := xp F i a; obtain ⟨_,_⟩ := xp F i b
  --> left✝¹ : 0 < ex (↑i) m;  right✝¹ : 0 ≤ cn (↑i) m;  left✝ : 0 < ex (↑i) n;  right✝ : 0 ≤ cn (↑i) n
  generalize y-PP (ce i)=z
  --> z : Space
  --> ⊢ ‖z‖ ^ 2 * (-2 * cn (↑i) m * ex (↑i) m * ga (ex (↑i) m) z * (-2 * cn (↑i) n * ex (↑i) n * ga (ex (↑i) n) z)) ≤ … * ((1e-6 * (ex (↑i) m + ex (↑i) n))⁻¹ * (ga … z - ga (ex (↑i) m + ex (↑i) n) z))
  have k (e : ℝ) (p : 0<e) : ‖z‖^2*ga e z≤(0.000001*e)⁻¹*(ga (0.999999*e) z-ga e z) := by
   have : ga (0.999999*e) z=Real.exp (0.000001*e*‖z‖^2)*ga e z := by simp only [ga,← Real.exp_add]; congr 1; /-> ⊢ -(0.999999 * e) * ‖z‖ ^ 2 = 1e-6 * e * ‖z‖ ^ 2 + -e * ‖z‖ ^ 2 -/ ring
   rw [le_inv_mul_iff₀ (by positivity),this]
   --> ⊢ 1e-6 * e * (‖z‖ ^ 2 * ga e z) ≤ Real.exp (1e-6 * e * ‖z‖ ^ 2) * ga e z - ga e z
   have := mul_le_mul_of_nonneg_right (Real.add_one_le_exp (0.000001*e*‖z‖^2)) (show 0≤ ga e z from (Real.exp_pos _).le)
   --> this : (1e-6 * e * ‖z‖ ^ 2 + 1) * ga e z ≤ Real.exp (1e-6 * e * ‖z‖ ^ 2) * ga e z
   linarith
  refine le_trans (le_of_eq ?_) (mul_le_mul_of_nonneg_left (k _ (by positivity)) (by positivity))
  --> ⊢ … = … * (‖z‖ ^ 2 * ga (ex (↑i) m + ex (↑i) n) z)
  rw [gadd]; /-> ⊢ … = … * (‖z‖ ^ 2 * (ga (ex (↑i) m) z * ga (ex (↑i) n) z)) -/ ring
 obtain ⟨g,a,b⟩ := H
 --> g : Space → ℝ;  a : HI g (ki ↑i);  b : ∀ (y : Space), ‖y - PP (ce ↑i)‖ ^ 2 * od (↑i) y ^ 2 ≤ g y
 have I : Integrable fun y => ‖y-PP (ce i)‖^2*od i y^2 := a.1.mono' (Continuous.aestronglyMeasurable (by unfold od ga; fun_prop)) (.of_forall fun y => by rw [Real.norm_of_nonneg (by positivity)]; /-> y : Space  ⊢ ‖y - PP (ce ↑i)‖ ^ 2 * od (↑i) y ^ 2 ≤ g y -/ exact b y)
 exact ⟨_,(HI.of I).le a (.of_forall b),.of I⟩
lemma oi (i : Fin 20) : HI (fun y => orb i y^2) 1 := by simpa using on F i
lemma mua (i) {s} (m : MeasurableSet s) : mu i s=.ofReal (∫ y in s, orb i y^2) := by
 rw [mu,withDensity_apply _ m,ofReal_integral_eq_lintegral_ofReal (oi F i).1.restrict (.of_forall fun _ => sq_nonneg _)]
lemma mup (i) : IsProbabilityMeasure (mu i) := ⟨by rw [mua F i .univ]; /-> ⊢ ENNReal.ofReal (∫ (y : Space) in Set.univ, orb (↑i) y ^ 2) = 1 -/ simp [(oi F i).2]⟩
lemma tr (f : X → ℝ) (a) : HI (fun x => f x*tf x^2) a ↔ Integrable f (.pi mu) ∧ ∫ x, f x ∂(.pi mu)=a := by
 have := mup F
 --> this : ∀ (i : Fin 20), IsProbabilityMeasure (mu i)
 have : Measure.pi mu=volume.withDensity fun x => .ofReal (tf x^2) := Measure.pi_eq fun s m => by
  --> s : Fin 20 → Set Space;  m : ∀ (i : Fin 20), MeasurableSet (s i)
  --> ⊢ (volume.withDensity fun x => ENNReal.ofReal (tf x ^ 2)) (Set.univ.pi s) = ∏ i, (mu i) (s i)
  simp only [tf,← prod_pow,mua F _ (m _)]
  --> ⊢ (volume.withDensity fun x => ENNReal.ofReal (∏ x_1, orb (↑x_1) (x x_1) ^ 2)) (Set.univ.pi s) = ∏ x, ENNReal.ofReal (∫ (y : Space) in s x, orb (↑x) y ^ 2)
  rw [withDensity_apply _ (.univ_pi m),volume_pi,Measure.restrict_pi_pi,← ofReal_integral_eq_lintegral_ofReal (Integrable.fintype_prod fun i => (oi F i).1.restrict) (.of_forall fun _ => by positivity),integral_fintype_prod_eq_prod (fun (i : Fin 20) y => orb i y^2),ENNReal.ofReal_prod_of_nonneg fun _ _ => by positivity]
 rw [this]; /-> ⊢ HI (fun x => f x * tf x ^ 2) a ↔ Integrable f (volume.withDensity fun x => ENNReal.ofReal (tf x ^ 2)) ∧ (∫ (x : Fin 20 → Space), f x ∂volume.withDensity fun x => ENNReal.ofReal (tf x ^ 2)) = a -/ exact wd ts.continuous.measurable f a
lemma t1 (i : Fin 20) (f : Space → ℝ) {a} (h : HI (fun y => f y*orb i y^2) a) : HI (fun x : X => f (x i)*tf x^2) a := by
 have := mup F
 --> this : ∀ (i : Fin 20), IsProbabilityMeasure (mu i)
 obtain ⟨u,v⟩ : Integrable f (mu i) ∧ ∫ y, f y ∂mu i=a := (wd (os i).continuous.measurable f a).1 h
 exact (tr F _ _).2 ⟨integrable_comp_eval u,(integral_comp_eval u.1).trans v⟩
open ProbabilityTheory in
lemma t2 (i j : Fin 20) (n : i≠j) {t} (p : 0<t) : HI (fun x : X => ga t (x i-x j)*tf x^2) (j2 i j t) := by
 have := mup F
 --> this : ∀ (i : Fin 20), IsProbabilityMeasure (mu i)
 have m : MeasurePreserving (fun x : X => (x i,x j)) (.pi mu) ((mu i).prod (mu j)) := ⟨by fun_prop,by
  --> ⊢ Measure.map (fun x => (x i, x j)) (Measure.pi mu) = (mu i).prod (mu j)
  have h := (iIndepFun_pi (μ:=mu) (X:=fun _ => id) fun _ => aemeasurable_id).indepFun n
  --> h : (fun ω => id (ω i)) ⟂ᵢ[Measure.pi mu] fun ω => id (ω j)
  have e := (indepFun_iff_map_prod_eq_prod_map_map (measurable_pi_apply i).aemeasurable (measurable_pi_apply j).aemeasurable).1 h
  --> e : Measure.map (fun ω => (ω i, ω j)) (Measure.pi mu) = (Measure.map (fun f => f i) (Measure.pi mu)).prod (Measure.map (fun f => f j) (Measure.pi mu))
  exact e.trans (congrArg₂ _ (measurePreserving_eval mu i).map_eq (measurePreserving_eval mu j).map_eq)⟩
 have c : Continuous fun z : Space×Space => ga t (z.1-z.2) := by unfold ga; /-> ⊢ Continuous fun z => Real.exp (-t * ‖z.1 - z.2‖ ^ 2) -/ fun_prop
 have I : Integrable (fun z : Space×Space => ga t (z.1-z.2)) ((mu i).prod (mu j)) := (integrable_const (1:ℝ)).mono' c.aestronglyMeasurable (.of_forall fun z => by simp [ga]; /-> z : Space × Space  ⊢ 0 ≤ t * ‖z.1 - z.2‖ ^ 2 -/ positivity)
 refine (tr F _ _).2 ⟨m.integrable_comp_of_integrable I,?_⟩
 --> ⊢ ∫ (x : Fin 20 → Space), ga t (x i - x j) ∂Measure.pi mu = j2 (↑i) (↑j) t
 refine (integral_map m.aemeasurable c.aestronglyMeasurable).symm.trans ?_
 --> ⊢ ∫ (y : Space × Space), ga t (y.1 - y.2) ∂Measure.map (fun x => (x i, x j)) (Measure.pi mu) = j2 (↑i) (↑j) t
 rw [m.map_eq,integral_prod _ I]
 --> ⊢ ∫ (x : Space), ∫ (y : Space), ga t ((x, y).1 - (x, y).2) ∂mu j ∂mu i = j2 (↑i) (↑j) t
 have e y : ∫ z, ga t (y-z) ∂mu j=j1 j t ‖PP (ce j)-y‖ := by
  simp only [ga,norm_sub_rev y]; /-> ⊢ ∫ (z : Space), Real.exp (-t * ‖z - y‖ ^ 2) ∂mu j = j1 (↑j) t ‖PP (ce ↑j) - y‖ -/ exact ((wd (os j).continuous.measurable _ _).1 (o1 F j p y)).2
 simp only [e]; /-> ⊢ ∫ (x : Space), j1 (↑j) t ‖PP (ce ↑j) - x‖ ∂mu i = j2 (↑i) (↑j) t -/ exact ((wd (os i).continuous.measurable _ _).1 (o2 F i j p)).2
lemma tn : HI (fun x => tf x^2) 1 := by simpa using t1 F 0 _ (on F 0)
lemma tk (i : Fin 20) : ∃ a≤ ki i, HI (Ki i tf) a := by
 obtain ⟨a,l,h⟩ := ok F i
 --> a : ℝ;  l : a ≤ ki ↑i;  h : HI (fun y => ‖y - PP (ce ↑i)‖ ^ 2 * od (↑i) y ^ 2) a
 refine ⟨a,l,(t1 F i (fun y => ‖y-PP (ce i)‖^2*od i y^2/orb i y^2) (h.cg (fun y => by have := opos F i y; field_simp) rfl)).cg (fun x => ?_) rfl⟩
 --> x : X  ⊢ ‖x i - PP (ce ↑i)‖ ^ 2 * od (↑i) (x i) ^ 2 / orb (↑i) (x i) ^ 2 * tf x ^ 2 = Ki i tf x
 have s (x : X) : tf x=orb i (x i)*∏ j ∈ univ.erase i, orb j (x j) := (mul_prod_erase univ (fun j : Fin 20 => orb j (x j)) (mem_univ i)).symm
 have d k := HasDerivAt.unique ((ts.differentiable (by simp) x).hasFDerivAt.hasLineDerivAt (ev i k)) (((oder i (x i) k).mul_const (∏ j ∈ univ.erase i, orb j (x j))).congr_of_eventuallyEq (.of_forall fun t => by
  --> k : Fin 3;  t : ℝ
  --> ⊢ (fun t => tf (x + t • ev i k)) t = (fun y => orb (↑i) (x i + y • ee k) * ∏ j ∈ univ.erase i, orb (↑j) (x j)) t
  dsimp only; rw [s]; /-> ⊢ orb (↑i) ((x + t • ev i k) i) * ∏ j ∈ univ.erase i, orb (↑j) ((x + t • ev i k) j) = orb (↑i) (x i + t • ee k) * ∏ j ∈ univ.erase i, orb (↑j) (x j) -/ exact congrArg₂ _ (by simp [ev]) (prod_congr rfl fun j m => by simp [ev,ne_of_mem_erase m])))
 --> d : ∀ (k : Fin 3), (fderiv ℝ tf x) (ev i k) = od (↑i) (x i) * (x i - PP (ce ↑i)).ofLp k * ∏ j ∈ univ.erase i, orb (↑j) (x j)
 have := opos F i (x i)
 --> this : 0 < orb (↑i) (x i)
 simp only [Ki,d,s x,EuclideanSpace.norm_sq_eq,Fin.sum_univ_three,Real.norm_eq_abs,sq_abs]; field_simp
lemma tz : Tendsto tf (cocompact X) (𝓝 0) := by
 have b (i : Fin 20) y : orb i y≤∑ m ∈ range 9, cn i m := sum_le_sum fun m a => mul_le_of_le_one_right (xp F i a).2 (by have := (xp F i a).1; simp [ga]; /-> i : Fin 20;  y : Space;  m : ℕ;  a : m ∈ range 9;  this : 0 < ex (↑i) m  ⊢ 0 ≤ ex (↑i) m * ‖y - PP (ce ↑i)‖ ^ 2 -/ positivity)
 rw [← coprodᵢ_cocompact,Filter.coprodᵢ,tendsto_iSup]; intro i
 --> i : Fin 20  ⊢ Tendsto tf (comap (Function.eval i) (cocompact Space)) (𝓝 0)
 have z : Tendsto (orb i) (cocompact Space) (𝓝 (∑ m ∈ range 9, cn i m*0)) := tendsto_finset_sum _ fun m a =>
  (Real.tendsto_exp_atBot.comp (((tendsto_pow_atTop two_ne_zero).comp (by simpa only [dist_eq_norm] using tendsto_dist_right_cocompact_atTop (PP (ce i)) : Tendsto (fun y => ‖y-PP (ce i)‖) (cocompact Space) atTop)).const_mul_atTop_of_neg (neg_neg_of_pos (xp F i a).1))).const_mul _
 have w := (z.comp (tendsto_comap (f:=fun x : X => x i))).mul_const (∏ j ∈ univ.erase i, ∑ m ∈ range 9, cn j m)
 --> w : Tendsto (fun x => (orb ↑i ∘ fun x => x i) x * ∏ j ∈ univ.erase i, ∑ m ∈ range 9, cn (↑j) m) (comap (fun x => x i) (cocompact Space)) (𝓝 ((∑ m ∈ range 9, cn (↑i) m * 0) * ∏ j ∈ univ.erase i, ∑ m ∈ range 9, cn (↑j) m))
 simp only [mul_zero,sum_const_zero,zero_mul] at w
 --> w : Tendsto … … (𝓝 0)
 refine squeeze_zero (fun x => prod_nonneg fun j _ => (opos F j _).le) (fun x => ?_) w
 --> x : X  ⊢ tf x ≤ (orb ↑i ∘ fun x => x i) x * ∏ j ∈ univ.erase i, ∑ m ∈ range 9, cn (↑j) m
 rw [tf,← mul_prod_erase _ _ (mem_univ i)]
 --> ⊢ orb (↑i) (x i) * ∏ x_1 ∈ univ.erase i, orb (↑x_1) (x x_1) ≤ …
 exact mul_le_mul_of_nonneg_left (prod_le_prod (fun j _ => (opos F j _).le) fun j _ => b j _) (opos F i _).le
lemma tall : ∃ T V, HI (KK tf) T ∧ HI (fun x => Pot GU GG x*tf x^2) V ∧ 0.50032*T+V≤ UB := by
 choose a l h using tk F
 --> a : Fin 20 → ℝ;  l : ∀ (i : Fin 20), a i ≤ ki ↑i;  h : ∀ (i : Fin 20), HI (Ki i tf) (a i)
 refine ⟨_,_,HI.sum univ fun i _ => h i,(tn F).pot (a:=fun i j => 1.00006*(∑ l ∈ range 100, cc l*k0 l*j2 i j (ta l))+0.00021) (b:=fun i A => ∑ l ∈ range 100, cc l*k0 l*j1 i (ta l) (dd (ce i) A)) (fun i j m => ?_) (fun i A => ?_),?_⟩
 --> i j : Fin 20;  m : j ∈ Iio i
 --> ⊢ HI (fun x => GU ‖x i - x j‖ * tf x ^ 2) (1.00006 * ∑ l ∈ range 100, cc l * k0 l * j2 (↑i) (↑j) (ta l) + 21e-5)
 · exact (((HI.sum _ fun l k => (t2 F i j (mem_Iio.1 m).ne' (tap F k)).mul (cc l*k0 l)).mul 1.00006).add ((tn F).mul 0.00021)).cg (fun x => by simp only [GU,GG,ga,add_mul,mul_assoc,sum_mul]) (by rw [mul_one])
 --> i : Fin 20;  A : ℕ
 --> ⊢ HI (fun x => GG ‖x i - PP A‖ * tf x ^ 2) (∑ l ∈ range 100, cc l * k0 l * j1 (↑i) (ta l) (dd (ce ↑i) A))
 · exact (HI.sum _ fun l k => (t1 F i _ (o1 F i (tap F k) (PP A))).mul (cc l*k0 l)).cg (fun x => by simp only [GG,ga,mul_assoc,sum_mul]) (by rw [dP])
 --> ⊢ 0.50032 * ∑ i, a i + (∑ i, (∑ j < i, (1.00006 * ∑ l ∈ range 100, cc l * k0 l * j2 (↑i) (↑j) (ta l) + 21e-5) - ∑ A ∈ range 5, ZZ A * ∑ l ∈ range 100, cc l * k0 l * j1 (↑i) (ta l) (dd (ce ↑i) A)) + NR) ≤ UB
 simp only [UB,Finset.sum_range (n:=20),← Fin.lt_def,← sum_filter,filter_gt_eq_Iio]
 --> ⊢ … ≤ 0.50032 * ∑ i, ki ↑i + (∑ i, (∑ j < i, (1.00006 * ∑ l ∈ range 100, cc l * k0 l * j2 (↑i) (↑j) (ta l) + 21e-5) - ∑ A ∈ range 5, ZZ A * ∑ l ∈ range 100, cc l * k0 l * j1 (↑i) (ta l) (dd (ce ↑i) A)) + NR)
 exact add_le_add (mul_le_mul_of_nonneg_left (sum_le_sum fun i _ => l i) (by norm_num)) le_rfl
end
theorem main : Facts → Claim (-195.7703) ∧ ¬Claim (-154.5823) := by
 intro F
 --> F : Facts
 obtain ⟨l,u⟩ := F.2.2.2.2.2.2.2.2.2.2.1
 --> l : -195.7703 ≤ LB;  u : UB < -154.5823
 obtain ⟨T,V,k,v,b⟩ := tall F
 --> T V : ℝ;  k : HI (KK tf) T;  v : HI (fun x => Pot GU GG x * tf x ^ 2) V;  b : 0.50032 * T + V ≤ UB
 obtain ⟨ψ,s,e⟩ := trial F tf ts (fun x => prod_pos fun i _ => opos F i _) (tz F) (tn F) k v (b.trans_lt u)
 --> ψ : (Fin 20 → Space) → ℝ;  s : particles.IsState ψ;  e : particles.energy ψ < -154.5823
 have L : ∀ e ∈ particles.energy '' {ψ | particles.IsState ψ}, LB≤ e := by rintro _ ⟨φ,s,rfl⟩; /-> φ : (Fin 20 → Space) → ℝ;  s : φ ∈ {ψ | particles.IsState ψ}  ⊢ LB ≤ particles.energy φ -/ exact lower F s
 exact ⟨l.trans (le_csInf ⟨_,ψ,s,rfl⟩ L),not_le.2 ((csInf_le ⟨_,L⟩ ⟨ψ,s,rfl⟩).trans_lt e)⟩
```
